# HeN⁺: ³Σ⁺: bounds proved in Lean

## Problem

I want rigorous lower and upper bounds on the lowest energy, in hartree, of HeN⁺ with its nuclei 2.874 bohr apart, among states with the symmetry ³Σ⁺ (total spin 1, orbital angular momentum 0 about the axis, even under reflection in a plane that contains the axis). The Hamiltonian is the nonrelativistic Coulomb one, with fixed point nuclei, and the energy includes their repulsion. The Lean file below gives their positions in bohr.

## Result

The exact value is between -57.60406 and -56.32428. The bounds differ by 2.2% of the size of the lower one.

## The claim in Lean 4

```lean
import Mathlib

open MeasureTheory

abbrev Space := EuclideanSpace ℝ (Fin 3)

/-- `N` quantum particles: their masses, their potential energy, and a condition on their wave function. -/
structure Particles (N : ℕ) where
  mass : Fin N → ℝ
  potential : (Fin N → Space) → ℝ
  Allowed : ((Fin N → Space) → ℝ) → Prop

def Particles.IsState {N : ℕ} (S : Particles N) (ψ : (Fin N → Space) → ℝ) : Prop :=
  ContDiff ℝ (⊤ : ℕ∞) ψ ∧ HasCompactSupport ψ ∧ S.Allowed ψ ∧ ∫ x, ψ x ^ 2 = 1

noncomputable def kinetic {N : ℕ} (mass : Fin N → ℝ) (ψ : (Fin N → Space) → ℝ)
    (x : Fin N → Space) : ℝ :=
  ∑ i, ∑ k, fderiv ℝ ψ x (Pi.single i (EuclideanSpace.single k 1)) ^ 2 / (2 * mass i)

noncomputable def Particles.energy {N : ℕ} (S : Particles N) (ψ : (Fin N → Space) → ℝ) : ℝ :=
  ∫ x, (kinetic S.mass ψ x + S.potential x * ψ x ^ 2)

noncomputable def Particles.groundEnergy {N : ℕ} (S : Particles N) : ℝ :=
  sInf (S.energy '' {ψ | S.IsState ψ})

/-- The Pauli principle for electrons, of which the first `up` have spin up and the rest spin down. -/
def Pauli {N : ℕ} (up : ℕ) (ψ : (Fin N → Space) → ℝ) : Prop :=
  ∀ i j : Fin N, i ≠ j → (i.val < up ↔ j.val < up) → ∀ x, ψ (x ∘ Equiv.swap i j) = -ψ x

/-- The Coulomb energy of electrons at `x`, among nuclei given as (charge, position). -/
noncomputable def coulomb {N : ℕ} (nuclei : List (ℝ × Space)) (x : Fin N → Space) : ℝ :=
  ∑ i, ((∑ j ∈ Finset.Iio i, 1 / ‖x i - x j‖) - (nuclei.map fun n => n.1 / ‖x i - n.2‖).sum)

/-- The Coulomb repulsion of the nuclei, with each pair counted once. -/
noncomputable def nuclearRepulsion : List (ℝ × Space) → ℝ
  | [] => 0
  | n :: rest => (rest.map fun m => n.1 * m.1 / ‖n.2 - m.2‖).sum + nuclearRepulsion rest

/-- `N` electrons, `up` of them with spin up, among fixed nuclei. -/
noncomputable def molecule (N up : ℕ) (nuclei : List (ℝ × Space)) : Particles N where
  mass _ := 1
  potential x := coulomb nuclei x + nuclearRepulsion nuclei
  Allowed := Pauli up

/-- The same particles, with a further condition on their wave function. -/
def Particles.restrict {N : ℕ} (S : Particles N) (P : ((Fin N → Space) → ℝ) → Prop) : Particles N :=
  { S with Allowed := fun ψ => S.Allowed ψ ∧ P ψ }

/-- The same particles, with `V` added to their potential energy. -/
def Particles.perturb {N : ℕ} (S : Particles N) (V : (Fin N → Space) → ℝ) : Particles N :=
  { S with potential := fun x => S.potential x + V x }

/-- The energy levels, by the min-max principle. They are counted from 0, with multiplicity. -/
noncomputable def Particles.level {N : ℕ} (S : Particles N) (k : ℕ) : ℝ :=
  sInf {E | ∃ ψ : Fin (k + 1) → (Fin N → Space) → ℝ, ∀ c : Fin (k + 1) → ℝ, ∑ a, c a ^ 2 = 1 →
    S.IsState (∑ a, c a • ψ a) ∧ S.energy (∑ a, c a • ψ a) ≤ E}

noncomputable def mean {N : ℕ} (f ψ : (Fin N → Space) → ℝ) : ℝ :=
  ∫ x, f x * ψ x ^ 2

/-- The value of `A` in the ground state, or its least value if there are several: the lower limit of
`A ψ` as the energy of `ψ` tends to the lowest. -/
noncomputable def Particles.groundValue {N : ℕ} (S : Particles N) (A : ((Fin N → Space) → ℝ) → ℝ) : ℝ :=
  sSup {a | ∃ ε > 0, ∀ ψ, S.IsState ψ → S.energy ψ ≤ S.groundEnergy + ε → a ≤ A ψ}

/-- Fock's condition that the spin can't be raised. With `Pauli up`, it makes the total spin exactly `up - N / 2`. -/
def PureSpin {N : ℕ} (up : ℕ) (ψ : (Fin N → Space) → ℝ) : Prop :=
  ∀ j : Fin N, up ≤ j.val → ∀ x, ψ x = ∑ i : Fin N with i.val < up, ψ (x ∘ Equiv.swap i j)

/-- Applying `g` to all the positions at once multiplies `ψ` by `s`. -/
def HasSign {N : ℕ} (g : Space → Space) (s : ℝ) (ψ : (Fin N → Space) → ℝ) : Prop :=
  ∀ x, ψ (g ∘ x) = s * ψ x

noncomputable def rotateAboutZ (θ : ℝ) (r : Space) : Space :=
  !₂[Real.cos θ * r 0 - Real.sin θ * r 1, Real.sin θ * r 0 + Real.cos θ * r 1, r 2]

/-- `ψ` combines only the total orbital angular momenta `m` and `-m` about the z axis. -/
def HasAxialMomentum {N : ℕ} (m : ℕ) (ψ : (Fin N → Space) → ℝ) : Prop :=
  ∀ θ x, ψ (rotateAboutZ θ ∘ x) + ψ (rotateAboutZ (-θ) ∘ x) = 2 * Real.cos (m * θ) * ψ x

noncomputable def nuclei : List (ℝ × Space) :=
  [(7, !₂[0, 0, -0.639]), (2, !₂[0, 0, 2.235])]

noncomputable def states : Particles 8 :=
  (molecule 8 5 nuclei).restrict fun ψ =>
    PureSpin 5 ψ ∧
    HasAxialMomentum 0 ψ ∧
    HasSign (fun r => !₂[r 0, -r 1, r 2]) 1 ψ

noncomputable def quantity : ℝ :=
  states.groundEnergy

def Claim (bound : ℝ) : Prop :=
  bound ≤ quantity
```

## Numerical facts

These assertions were checked in ball arithmetic. The proof assumes them, as the proposition `Facts` about exact real numbers, with their definitions in the namespace `Numerics`. A body of `...` stands for an array in the certificate.

```python
def nm0(n:Nat)->Real:
    return prod(2*real(i)+1 for i in range(n//2)) if n%2==0 else 0
@table(40)
def nm(n:Nat)->Real:
    return nm0(n)
@table(40,40)
def nc(n:Nat,j:Nat)->Real:
    return choose(n,j)*nm(j)
def nI(s:Real,b:Real,c:Real,n:Nat)->Real:
    u=b/s
    v=1/(2*s)
    return sqrt(pi/s)*exp(b*b/s-c)*sum(nc(n,j)*(v**(j//2)*u**(n-j)) if j%2==0 else 0 for j in range(n+1))
def nx(k:Nat,l:Nat)->Nat:
    return (k+l)%2+2*((k//2+l//2)%2)
def dn(i:Nat)->Nat:
    return i if i<2 else i-2
def tri(p:Nat,q:Nat)->Nat:
    return p*(p+1)//2+q
def ta(i:Nat)->Nat: ...
def tb(i:Nat)->Nat: ...
def ti(o:Nat,t:Nat,i:Nat)->Nat:
    return i if o!=1 else dn(i) if t==0 else i+2 if t==1 else i
def tj(o:Nat,t:Nat,i:Nat)->Nat:
    return i if o!=1 else dn(i) if t==2 else i+2 if t==3 else i
def tk(o:Nat,t:Nat,i:Nat)->Nat:
    return i if o!=1 else i-2 if t==4 else i-1 if t==5 else i+1 if t==6 else i+2 if t==7 else i
def nt(o:Nat)->Nat:
    return 9 if o==1 else 1
def lcf(s:Real,b:Real,i:Nat,j:Nat,k:Nat,t:Nat)->Real:
    return real(i)*real(i-1) if t==0 else real(j)*real(j-1) if t==2 else real(k)*real(k-1) if t==4 else 4*b*k if t==5 else -8*s*b if t==6 else 4*b*b-2*s*(2*real(i+j+k)+3) if t==8 else 4*s*s
def aN_()->Nat: ...
aN=aN_()
def aw_(i:Nat)->Real: ...
def at_(i:Nat)->Real: ...
@table(aN)
def aw(l:Nat)->Real:
    return abs(aw_(l))
@table(aN)
def aT(l:Nat)->Real:
    return abs(at_(l))
def af(r:Real)->Real:
    return sum(aw(l)*exp(-aT(l)*r**2) for l in range(aN))
def mN_()->Nat: ...
mN=mN_()
def mw_(i:Nat)->Real: ...
def mt_(i:Nat)->Real: ...
@table(mN)
def mw(l:Nat)->Real:
    return abs(mw_(l))
@table(mN)
def mT(l:Nat)->Real:
    return abs(mt_(l))
def mf(r:Real)->Real:
    return sum(mw(l)*exp(-mT(l)*r**2) for l in range(mN))
def rN_()->Nat: ...
rN=rN_()
def rw_(i:Nat)->Real: ...
def rt_(i:Nat)->Real: ...
@table(rN)
def rW(l:Nat)->Real:
    return rw_(l)
@table(rN)
def rT(l:Nat)->Real:
    return abs(rt_(l))
def rF(r:Real)->Real:
    return sum(rW(l)*exp(-rT(l)*r**2) for l in range(rN))
def gA(k:Nat)->Real:
    return exp(real(k)/1000-13.82)
def gM(k:Nat)->Real:
    return exp(real(k)/500-17)
def gR(k:Nat)->Real:
    return exp(real(k)/10000-7)
assert gA(0)<=1e-6
assert 0<aN and aT(0)==0 and 1/gA(20000)<=aw(0)
assert all(1/gA(k)<=af(gA(k))+1e-6/gA(k+1)**2 and 1/gA(k+1)<=af(gA(k))+1e-6/gA(k+1)**2-sum(aw(l)*aT(l)*exp(-aT(l)*gA(k)**2) for l in range(aN))*(gA(k+1)+gA(k))*(gA(k+1)-gA(k)) for k in range(20000))
assert aw(0)<=0.004
bN=aN-1
def bw(l:Nat)->Real:
    return aw(l+1)/1.001
def bT(l:Nat)->Real:
    return aT(l+1)
assert gM(0)*sum(bw(l)*exp(-bT(l)*real(0)**2) for l in range(bN))<=1
assert all(1<=2*bT(l)*gM(16000)**2 for l in range(bN))
assert all(sum(gM(k)*bw(l)*exp(-bT(l)*gM(k)**2+(gM(k+j)/gM(k)-1)*(1-2*bT(l)*gM(k)**2)) for l in range(bN))<=1 for k in range(16001) for j in range(2))
assert gM(0)*sum(mw(l)*exp(-mT(l)*real(0)**2) for l in range(mN))<=1
assert all(1<=2*mT(l)*gM(16000)**2 for l in range(mN))
assert all(sum(gM(k)*mw(l)*exp(-mT(l)*gM(k)**2+(gM(k+j)/gM(k)-1)*(1-2*mT(l)*gM(k)**2)) for l in range(mN))<=1 for k in range(16001) for j in range(2))
assert all(rT(l)==0 or rW(l)<=0 for l in range(rN))
assert gR(0)<=rF(0)
assert 1/rF(gR(180000))<=0.00008
assert all(1/rF(gR(k))<=1/gR(k+1)+0.00008 for k in range(180000))
def uNE_()->Nat: ...
uNE=uNE_()
def uNP_()->Nat: ...
uNP=uNP_()
def uNO_()->Nat: ...
uNO=uNO_()
def uPW_()->Nat: ...
uPW=uPW_()
def uE2_()->Nat: ...
uE2=uE2_()
def uP2_()->Nat: ...
uP2=uP2_()
def uM_()->Nat: ...
uM=uM_()
def uND_()->Nat: ...
uND=uND_()
def uDW_()->Nat: ...
uDW=uDW_()
def uQW_()->Nat: ...
uQW=uQW_()
def uOW_()->Nat: ...
uOW=uOW_()
def uDG_()->Nat: ...
uDG=uDG_()
def uHR_()->Nat: ...
uHR=uHR_()
def uHK_()->Nat: ...
uHK=uHK_()
def us_(i:Nat)->Real: ...
def uce(i:Nat)->Nat: ...
def udg(i:Nat)->Nat: ...
def upo(i:Nat)->Nat: ...
def upw(i:Nat)->Nat: ...
def upl(i:Nat,j:Nat)->Nat: ...
def ups(i:Nat)->Nat: ...
def uqw(i:Nat)->Nat: ...
def uoo(i:Nat)->Nat: ...
def uow(i:Nat)->Nat: ...
def udo(i:Nat)->Nat: ...
def udw(i:Nat)->Nat: ...
def ude(i:Nat)->Nat: ...
def udi(i:Nat)->Nat: ...
def udj(i:Nat)->Nat: ...
def udk(i:Nat)->Nat: ...
def udp(i:Nat,j:Nat)->Nat: ...
def uty(i:Nat)->Nat: ...
@table(uNE)
def us(e:Nat)->Real:
    return max(us_(e),0.001)
@table(uNE)
def ub(e:Nat)->Real:
    return us(e)*2.874*uce(e)
@table(uNE)
def uc(e:Nat)->Real:
    return ub(e)*2.874
def upe(u:Nat)->Nat:
    return u//3//2
def upk(u:Nat)->Nat:
    return u//3%2
def upi(u:Nat)->Nat:
    return u%3%2
def upj(u:Nat)->Nat:
    return u%3//2
def uon(p:Nat)->Nat:
    return 34
def uop(p:Nat,a:Nat)->Nat:
    return 3*a+p%3
def ucl(p:Nat)->Nat:
    return p%3
def ug(i:Nat,j:Nat,k:Nat)->Real: ...
@table(2,34,34)
def uS(f:Nat,a:Nat,b:Nat)->Real:
    return nI(us(a//2)+us(b//2),0,0,f+f)*nI(us(a//2)+us(b//2),0,0,0)*nI(us(a//2)+us(b//2),ub(a//2)+ub(b//2),uc(a//2)+uc(b//2),a%2+b%2)
@table(2,11,11)
def uSS(f:Nat,k:Nat,l:Nat)->Real:
    return sum(ug(f,k,a)*ug(f,l,b)*uS(f,a,b) for a in range(34) for b in range(34))
@table(2,11,11)
def uC(f:Nat,k:Nat,b:Nat)->Real:
    @table(11)
    def v(a:Nat)->Real:
        return (1.0 if k==a else 0)-sum(sum(uC(f,j,c)*uSS(f,k,c) for c in range(11))*uC(f,j,a) for j in range(k))
    return v(b)/sqrt(sum(v(a)*v(c)*uSS(f,a,c) for a in range(11) for c in range(11)))
assert all(0<sum(uC(f,k,a)*uC(f,k,b)*uSS(f,a,b) for a in range(11) for b in range(11)) for f in range(2) for k in range(11))
@table(33,34)
def uoc(p:Nat,a:Nat)->Real:
    return sum(uC(min(p%3,1),p//3,b)*ug(min(p%3,1),b,a) for b in range(11))
@table(4,4)
def uco(y:Nat,o:Nat)->Real:
    return (1.0 if o==0 else 0) if y==0 else ((14/2.874+56.32428)/8 if o==0 else -0.500014 if o==1 else -7 if o==2 else -2)
def upc(u:Nat)->Nat:
    return upi(u)%2+2*(upj(u)%2)
def ukn(x:Nat)->Nat:
    return 1 if x==0 else mN
@table(3,mN)
def ukw(x:Nat,l:Nat)->Real:
    return 1 if x==0 else mw(l)
@table(3,mN)
def uks(x:Nat,l:Nat)->Real:
    return 0 if x==0 else mT(l)
@table(3,mN)
def ukb(x:Nat,l:Nat)->Real:
    return uks(x,l)*2.874 if x==2 else 0
@table(3,mN)
def ukc(x:Nat,l:Nat)->Real:
    return ukb(x,l)*2.874
def uGq(x:Nat,y:Nat,e:Nat,f:Nat,r:Nat,k:Nat,l:Nat)->Real:
    s=(us(e)+us(f)+(uks(x,l//ukn(y))+uks(y,l%ukn(y))))
    b=(ub(e)+ub(f)+(ukb(x,l//ukn(y))+ukb(y,l%ukn(y))))
    return ukw(x,l//ukn(y))*ukw(y,l%ukn(y))*sqrt(pi/s)**3*exp(b*b/s-(uc(e)+uc(f)+(ukc(x,l//ukn(y))+ukc(y,l%ukn(y)))))
def uGb0(x:Nat,y:Nat,e:Nat,f:Nat,l:Nat)->Real:
    return sqrt(pi/(us(e)+us(f)))**3 if x==0 and y==0 and uce(e)==1 and uce(f)==1 else uGq(x,y,e,f,0,0,l)
@table(0,tri(uNE,0),mN*mN)
def uGbT(s0:Nat,s1:Nat,s2:Nat)->Real:
    return uGb0(ta(s0)+1,tb(s0)+1,ta(s1),tb(s1),s2) if 0==1 else 0
def uGb(x:Nat,y:Nat,e:Nat,f:Nat,l:Nat)->Real:
    return uGbT(tri(x-1,y-1),tri(e,f),l) if (0==1) and (ta((tri(x-1,y-1)))+1==x and tb((tri(x-1,y-1)))+1==y and ta((tri(e,f)))==e and tb((tri(e,f)))==f and 0==0) else uGb0(x,y,e,f,l)
def uGp(g:Real,s:Real,b:Real,r:Nat,k:Nat)->Real:
    return (g if r==0 else g*(1/(2*s))**r) if k==0 else g*(1/(2*s))**r*(b/s)**k
def uG0(x:Nat,y:Nat,e:Nat,f:Nat,r:Nat,k:Nat)->Real:
    return sum(uGp(uGb(x,y,e,f,l),(us(e)+us(f)+(uks(x,l//ukn(y))+uks(y,l%ukn(y)))),(ub(e)+ub(f)+(ukb(x,l//ukn(y))+ukb(y,l%ukn(y)))),r,k) for l in range(ukn(x)*ukn(y)))
@table(6,tri(uNE,0),uHR,uHK)
def uGT(s0:Nat,s1:Nat,s2:Nat,s3:Nat)->Real:
    return uG0(ta(s0),tb(s0),ta(s1),tb(s1),s2,s3) if 0==0 and 2*s2+s3<=udg(ta(s1))+udg(tb(s1))+(4 if s0==0 else 2 if tb(s0)==0 else 0) else 0
def uG(x:Nat,y:Nat,e:Nat,f:Nat,r:Nat,k:Nat)->Real:
    return uGT(tri(x,y),tri(e,f),r,k) if (0==0 and 2*(r)+(k)<=udg(ta((tri(e,f))))+udg(tb((tri(e,f))))+(4 if (tri(x,y))==0 else 2 if tb((tri(x,y)))==0 else 0)) and (ta((tri(x,y)))==x and tb((tri(x,y)))==y and ta((tri(e,f)))==e and tb((tri(e,f)))==f and 0==0) else uG0(x,y,e,f,r,k)
def uH0(x:Nat,y:Nat,e:Nat,f:Nat,r:Nat,k:Nat)->Real:
    return sum(nc(k,m)*uG(x,y,e,f,r+m//2,k-m) for m in range(k+1))
@table(6,tri(uNE,0),uHR,uHK)
def uHT(s0:Nat,s1:Nat,s2:Nat,s3:Nat)->Real:
    return uH0(ta(s0),tb(s0),ta(s1),tb(s1),s2,s3) if 0==0 and 2*s2+s3<=udg(ta(s1))+udg(tb(s1))+(4 if s0==0 else 2 if tb(s0)==0 else 0) else 0
def uH(x:Nat,y:Nat,e:Nat,f:Nat,r:Nat,k:Nat)->Real:
    return uHT(tri(x,y),tri(e,f),r,k) if (0==0 and 2*(r)+(k)<=udg(ta((tri(e,f))))+udg(tb((tri(e,f))))+(4 if (tri(x,y))==0 else 2 if tb((tri(x,y)))==0 else 0)) and (ta((tri(x,y)))==x and tb((tri(x,y)))==y and ta((tri(e,f)))==e and tb((tri(e,f)))==f and 0==0) else uH0(x,y,e,f,r,k)
def uMo(x:Nat,y:Nat,e:Nat,f:Nat,i:Nat,j:Nat,k:Nat)->Real:
    return nm(i)*nm(j)*uH(max(x,y),min(x,y),max(e,f),min(e,f),i//2+j//2,k)
@table(4,uNP,9)
def ulc(o:Nat,u:Nat,t:Nat)->Real:
    return lcf(us(upe(u)),ub(upe(u)),upi(u),upj(u),upk(u),t) if o==1 else 1
def uGr0(x:Nat,y:Nat,u:Nat,v:Nat)->Real:
    return sum(ulc(x,u,a)*sum(ulc(y,v,b)*uMo(x-1,y-1,upe(u),upe(v),ti(x,a,upi(u))+ti(y,b,upi(v)),tj(x,a,upj(u))+tj(y,b,upj(v)),tk(x,a,upk(u))+tk(y,b,upk(v))) for b in range(nt(y))) for a in range(nt(x)))
@table(4,4,uNP,uPW)
def uGrT(s0:Nat,s1:Nat,s2:Nat,s3:Nat)->Real:
    return uGr0(s0,s1,s2,upl(upc(s2),s3)) if s3<upw(upc(s2)) else 0
def uGr(x:Nat,y:Nat,u:Nat,v:Nat)->Real:
    return uGrT(x,y,u,ups(v)) if ((ups(v))<upw(upc((u)))) and (upl(upc((u)),(ups(v)))==v and 0==0) else uGr0(x,y,u,v)
def uGt0(x:Nat,y:Nat,u:Nat,v:Nat)->Real:
    return sum(uco(x,a)*sum(uco(y,b)*uGr(a,b,u,v) for b in range(4)) for a in range(4))
@table(4,4,uNP,uPW)
def uGtT(s0:Nat,s1:Nat,s2:Nat,s3:Nat)->Real:
    return uGt0(s0,s1,s2,upl(upc(s2),s3)) if s3<upw(upc(s2)) else 0
def uGt(x:Nat,y:Nat,u:Nat,v:Nat)->Real:
    return uGtT(x,y,u,ups(v)) if ((ups(v))<upw(upc((u)))) and (upl(upc((u)),(ups(v)))==v and 0==0) else uGt0(x,y,u,v)
def uB0(x:Nat,y:Nat,u:Nat,q:Nat)->Real:
    return sum(uoc(q,b)*uGt(x,y,u,uop(q,b)) for b in range(uon(q)))
@table(4,4,uPW,uNO)
def uBT(s0:Nat,s1:Nat,s2:Nat,s3:Nat)->Real:
    return uB0(s0,s1,upl(ucl(s3),s2),s3) if s2<upw(ucl(s3)) and (s1==0 or s1==uty(s3)) else 0
def uB(x:Nat,y:Nat,u:Nat,q:Nat)->Real:
    return uBT(x,y,ups(u),q) if ((ups(u))<upw(ucl((q))) and ((y)==0 or (y)==uty((q)))) and (upl(ucl((q)),(ups(u)))==u and 0==0) else uB0(x,y,u,q)
def uBB(x:Nat,y:Nat,p:Nat,q:Nat)->Real:
    return sum(uoc(p,a)*uB(x,y,uop(p,a),q) for a in range(uon(p))) if ucl(p)%4==ucl(q)%4 else 0
assert all(upi(uop(p,a))%2==ucl(p)%2 and upj(uop(p,a))%2==ucl(p)//2%2 for p in range(uNO) for a in range(uon(p)))
@table(2,tri(uE2,0))
def u2s(z:Nat,e:Nat)->Real:
    return us(ta(e))+us(tb(e))
@table(2,tri(uE2,0))
def u2b(z:Nat,e:Nat)->Real:
    return ub(ta(e))+ub(tb(e)) if z==1 else 0
@table(2,tri(uE2,0))
def u2c(z:Nat,e:Nat)->Real:
    return uc(ta(e))+uc(tb(e)) if z==1 else 0
def u2g(e:Nat)->Nat:
    return udg(ta(e))+udg(tb(e))
@table(2,tri(uE2,0),aN,uDG+1,uDG+1)
def uC2(z:Nat,f:Nat,a:Nat,m:Nat,l:Nat)->Real:
    t=aT(a)
    s=u2s(z,f)
    b=u2b(z,f)
    return sqrt(pi/(s+t))*sum(nc(m,j)*(1/(2*(s+t)))**(j//2)*((t/(s+t))**l*(b/(s+t))**(m-j-l)*choose(m-j,l)) for j in range(m+1))
def uI0(z:Nat,e:Nat,f:Nat,n:Nat,a:Nat)->Real:
    t=aT(a)
    s=u2s(z,f)
    b=u2b(z,f)
    return nI(u2s(z,e)+s*t/(s+t),u2b(z,e)+b*t/(s+t),u2c(z,e)+u2c(z,f)-b*b/(s+t),n)
@table(2,tri(uE2,0),tri(uE2,0),2*uDG+1,aN)
def uIT(s0:Nat,s1:Nat,s2:Nat,s3:Nat,s4:Nat)->Real:
    return uI0(s0,s1,s2,s3,s4) if s3<=u2g(s1)+u2g(s2) and s2<=s1 else 0
def uI(z:Nat,e:Nat,f:Nat,n:Nat,a:Nat)->Real:
    return uIT(z,e,f,n,a) if ((n)<=u2g((e))+u2g((f)) and (f)<=(e)) and (0==0) else uI0(z,e,f,n,a)
def uII0(z:Nat,e:Nat,f:Nat,n:Nat,m:Nat,a:Nat)->Real:
    return (aw(a) if z==1 else 1)*sum(uC2(z,f,a,m,l)*uI(z,e,f,n+l,a) for l in range(m+1))
@table(2,tri(tri(uE2,0),0),uDG+1,uDG+1,aN)
def uIIT(s0:Nat,s1:Nat,s2:Nat,s3:Nat,s4:Nat)->Real:
    return uII0(s0,ta(s1),tb(s1),s2,s3,s4) if s2<=u2g(ta(s1)) and s3<=u2g(tb(s1)) else 0
def uII(z:Nat,e:Nat,f:Nat,n:Nat,m:Nat,a:Nat)->Real:
    return uIIT(z,tri(e,f),n,m,a) if ((n)<=u2g(ta((tri(e,f)))) and (m)<=u2g(tb((tri(e,f))))) and (ta((tri(e,f)))==e and tb((tri(e,f)))==f and 0==0) else uII0(z,e,f,n,m,a)
def udc(d:Nat)->Nat:
    return udi(d)%2+2*(udj(d)%2)
def uJ0(d:Nat,e:Nat)->Real:
    return sum(uII(0,ude(d),ude(e),udi(d),udi(e),a)*uII(0,ude(d),ude(e),udj(d),udj(e),a)*uII(1,ude(d),ude(e),udk(d),udk(e),a) for a in range(aN))
@table(uND,uDW)
def uJT(s0:Nat,s1:Nat)->Real:
    return uJ0(s0,udo(udc(s0))+s1) if udo(udc(s0))+s1<=s0 else 0
def uJ(d:Nat,e:Nat)->Real:
    return uJT(d,e-udo(udc(d))) if (udo(udc((d)))+(e-udo(udc(d)))<=(d)) and (udo(udc((d)))+(e-udo(udc(d)))==e and 0==0) else uJ0(d,e)
def uTa0(d:Nat,u:Nat,q:Nat)->Real:
    return sum(uoc(q,b)*uJ(max(d,udp(u,uop(q,b))),min(d,udp(u,uop(q,b)))) for b in range(uon(q)))
@table(uP2,uDW,uM)
def uTaT(s0:Nat,s1:Nat,s2:Nat)->Real:
    return uTa0(udo(nx(upc(s0),ucl(s2)))+s1,s0,s2) if s1<udw(nx(upc(s0),ucl(s2))) and ucl(s2)<=upc(s0)+9 else 0
def uTa(d:Nat,u:Nat,q:Nat)->Real:
    return uTaT(u,d-udo(udc(d)),q) if ((d-udo(udc(d)))<udw(nx(upc((u)),ucl((q)))) and ucl((q))<=upc((u))+9) and (udo(nx(upc((u)),ucl((q))))+(d-udo(udc(d)))==d and 0==0) else uTa0(d,u,q)
@table(tri(uM,0))
def utc(t:Nat)->Nat:
    return nx(ucl(ta(t)),ucl(tb(t)))
def uTb0(d:Nat,p:Nat,q:Nat)->Real:
    return sum(uoc(p,a)*uTa(d,uop(p,a),q) for a in range(uon(p)))
@table(uDW,tri(uM,0))
def uTbT(s0:Nat,s1:Nat)->Real:
    return uTb0(udo(utc(s1))+s0,ta(s1),tb(s1)) if s0<udw(utc(s1)) else 0
def uTb(d:Nat,p:Nat,q:Nat)->Real:
    return uTbT(d-udo(udc(d)),tri(p,q)) if ((d-udo(udc(d)))<udw(utc((tri(p,q))))) and (udo(utc((tri(p,q))))+(d-udo(udc(d)))==d and ta((tri(p,q)))==p and tb((tri(p,q)))==q and 0==0) else uTb0(d,p,q)
def uTc0(p:Nat,q:Nat,u:Nat,s:Nat)->Real:
    return sum(uoc(s,b)*uTb(udp(u,uop(s,b)),p,q) for b in range(uon(s)))
@table(tri(uM,0),uM,uQW)
def uTcT(s0:Nat,s1:Nat,s2:Nat)->Real:
    return uTc0(ta(s0),tb(s0),upl(nx(utc(s0),ucl(s1)),s2),s1) if s2<uqw(nx(utc(s0),ucl(s1))) and ucl(s1)<=nx(utc(s0),ucl(s1))+9 else 0
def uTc(p:Nat,q:Nat,u:Nat,s:Nat)->Real:
    return uTcT(tri(p,q),s,ups(u)) if ((ups(u))<uqw(nx(utc((tri(p,q))),ucl((s)))) and ucl((s))<=nx(utc((tri(p,q))),ucl((s)))+9) and (ta((tri(p,q)))==p and tb((tri(p,q)))==q and upl(nx(utc((tri(p,q))),ucl((s))),(ups(u)))==u and 0==0) else uTc0(p,q,u,s)
def uTd(p:Nat,q:Nat,r:Nat,s:Nat)->Real:
    return sum(uoc(r,a)*uTc(p,q,uop(r,a),s) for a in range(uon(r)))
def uV(p:Nat,r:Nat,q:Nat,s:Nat)->Real:
    return uTd(max(p,q),min(p,q),max(r,s),min(r,s))
assert all(uop(p,a)<uP2 for p in range(uM) for a in range(uon(p)))
assert all(ta(ude(udp(u,v)))==max(upe(u),upe(v)) and tb(ude(udp(u,v)))==min(upe(u),upe(v)) and udi(udp(u,v))==upi(u)+upi(v) and udj(udp(u,v))==upj(u)+upj(v) and udk(udp(u,v))==upk(u)+upk(v) for u in range(uP2) for v in range(uP2))
@table(33,33)
def uh(p:Nat,q:Nat)->Real:
    return uBB(3,0,p,q)
@table(33,33,33,33)
def uW(p:Nat,q:Nat,r:Nat,s:Nat)->Real:
    return uh(p,r)*(1.0 if q==s else 0)/7+(uV(p,q,r,s) if nx(ucl(p),ucl(r))%4==nx(ucl(q),ucl(s))%4 else 0)/2
assert uNO==33 and uM==33
def ugc(i:Nat,j:Nat)->Real: ...
def ugg(p:Nat)->Real:
    return ugc(p//3,min(p%3,1))
@table(729,8)
def uO(t:Nat,k:Nat)->Nat:
    return t//9//9%9 if k%5==0 else 9+t//9%9 if k%5==1 else 18+t%9 if k%5==2 else 27 if k%5==3 else 30
@table(729)
def uCC(t:Nat)->Real:
    return ugg(uO(t,0))*ugg(uO(t,1))*ugg(uO(t,2))
assert show(sum(uCC(t)*uCC(u)*sum(uW(uO(t,i),uO(t,j),uO(u,i),uO(u,j))-(uW(uO(t,i),uO(t,j),uO(u,j),uO(u,i)) if i//5==j//5 else 0) if i!=j and sum(0 if k==i or k==j or uO(t,k)==uO(u,k) else 1 for k in range(8))==0 else 0 for i in range(8) for j in range(8)) for t in range(729) for u in range(729)))<0
def lNE_()->Nat: ...
lNE=lNE_()
def lNP_()->Nat: ...
lNP=lNP_()
def lNO_()->Nat: ...
lNO=lNO_()
def lPW_()->Nat: ...
lPW=lPW_()
def lE2_()->Nat: ...
lE2=lE2_()
def lP2_()->Nat: ...
lP2=lP2_()
def lM_()->Nat: ...
lM=lM_()
def lND_()->Nat: ...
lND=lND_()
def lDW_()->Nat: ...
lDW=lDW_()
def lQW_()->Nat: ...
lQW=lQW_()
def lOW_()->Nat: ...
lOW=lOW_()
def lDG_()->Nat: ...
lDG=lDG_()
def lHR_()->Nat: ...
lHR=lHR_()
def lHK_()->Nat: ...
lHK=lHK_()
def ls_(i:Nat)->Real: ...
def lce(i:Nat)->Nat: ...
def ldg(i:Nat)->Nat: ...
def lpo(i:Nat)->Nat: ...
def lpw(i:Nat)->Nat: ...
def lpl(i:Nat,j:Nat)->Nat: ...
def lps(i:Nat)->Nat: ...
def lqw(i:Nat)->Nat: ...
def loo(i:Nat)->Nat: ...
def low(i:Nat)->Nat: ...
def ldo(i:Nat)->Nat: ...
def ldw(i:Nat)->Nat: ...
def lde(i:Nat)->Nat: ...
def ldi(i:Nat)->Nat: ...
def ldj(i:Nat)->Nat: ...
def ldk(i:Nat)->Nat: ...
def ldp(i:Nat,j:Nat)->Nat: ...
def lty(i:Nat)->Nat: ...
@table(lNE)
def ls(e:Nat)->Real:
    return max(ls_(e),0.001)
@table(lNE)
def lb(e:Nat)->Real:
    return ls(e)*2.874*lce(e)
@table(lNE)
def lc(e:Nat)->Real:
    return lb(e)*2.874
def lpe(i:Nat)->Nat: ...
def lpi(i:Nat)->Nat: ...
def lpj(i:Nat)->Nat: ...
def lpk(i:Nat)->Nat: ...
def lon(i:Nat)->Nat: ...
def lop_(i:Nat,j:Nat)->Nat: ...
def lcl(i:Nat)->Nat: ...
def loc(i:Nat,j:Nat)->Real: ...
def lop(p:Nat,a:Nat)->Nat:
    return lop_(p,a)
@table(4,4)
def lco(y:Nat,o:Nat)->Real:
    return (1.0 if o==0 else 0) if y==0 else (0.79875 if o==0 else -0.355 if o==1 else -7 if o==2 else 0) if y==1 else (0.32616 if o==0 else -0.14496 if o==1 else 0 if o==2 else -2) if y==2 else (1.24 if o==0 else -0.49996 if o==1 else -7 if o==2 else -2)
def lpc(u:Nat)->Nat:
    return lpi(u)%2+2*(lpj(u)%2)
def lkn(x:Nat)->Nat:
    return 1 if x==0 else aN
@table(3,aN)
def lkw(x:Nat,l:Nat)->Real:
    return 1 if x==0 else aw(l)
@table(3,aN)
def lks(x:Nat,l:Nat)->Real:
    return 0 if x==0 else aT(l)
@table(3,aN)
def lkb(x:Nat,l:Nat)->Real:
    return lks(x,l)*2.874 if x==2 else 0
@table(3,aN)
def lkc(x:Nat,l:Nat)->Real:
    return lkb(x,l)*2.874
def lGq(x:Nat,y:Nat,e:Nat,f:Nat,r:Nat,k:Nat,l:Nat)->Real:
    s=(ls(e)+ls(f)+(lks(x,l//lkn(y))+lks(y,l%lkn(y))))
    b=(lb(e)+lb(f)+(lkb(x,l//lkn(y))+lkb(y,l%lkn(y))))
    return lkw(x,l//lkn(y))*lkw(y,l%lkn(y))*sqrt(pi/s)**3*exp(b*b/s-(lc(e)+lc(f)+(lkc(x,l//lkn(y))+lkc(y,l%lkn(y)))))
def lGb0(x:Nat,y:Nat,e:Nat,f:Nat,l:Nat)->Real:
    return sqrt(pi/(ls(e)+ls(f)))**3 if x==0 and y==0 and lce(e)==1 and lce(f)==1 else lGq(x,y,e,f,0,0,l)
@table(3,tri(lNE,0),aN*aN)
def lGbT(s0:Nat,s1:Nat,s2:Nat)->Real:
    return lGb0(ta(s0)+1,tb(s0)+1,ta(s1),tb(s1),s2) if 0==0 else 0
def lGb(x:Nat,y:Nat,e:Nat,f:Nat,l:Nat)->Real:
    return lGbT(tri(x-1,y-1),tri(e,f),l) if (0==0) and (ta((tri(x-1,y-1)))+1==x and tb((tri(x-1,y-1)))+1==y and ta((tri(e,f)))==e and tb((tri(e,f)))==f and 0==0) else lGb0(x,y,e,f,l)
def lGp(g:Real,s:Real,b:Real,r:Nat,k:Nat)->Real:
    return (g if r==0 else g*(1/(2*s))**r) if k==0 else g*(1/(2*s))**r*(b/s)**k
def lG0(x:Nat,y:Nat,e:Nat,f:Nat,r:Nat,k:Nat)->Real:
    return sum(lGp(lGb(x,y,e,f,l),(ls(e)+ls(f)+(lks(x,l//lkn(y))+lks(y,l%lkn(y)))),(lb(e)+lb(f)+(lkb(x,l//lkn(y))+lkb(y,l%lkn(y)))),r,k) for l in range(lkn(x)*lkn(y)))
@table(6,tri(lNE,0),lHR,lHK)
def lGT(s0:Nat,s1:Nat,s2:Nat,s3:Nat)->Real:
    return lG0(ta(s0),tb(s0),ta(s1),tb(s1),s2,s3) if 0==0 and 2*s2+s3<=ldg(ta(s1))+ldg(tb(s1))+(4 if s0==0 else 2 if tb(s0)==0 else 0) else 0
def lG(x:Nat,y:Nat,e:Nat,f:Nat,r:Nat,k:Nat)->Real:
    return lGT(tri(x,y),tri(e,f),r,k) if (0==0 and 2*(r)+(k)<=ldg(ta((tri(e,f))))+ldg(tb((tri(e,f))))+(4 if (tri(x,y))==0 else 2 if tb((tri(x,y)))==0 else 0)) and (ta((tri(x,y)))==x and tb((tri(x,y)))==y and ta((tri(e,f)))==e and tb((tri(e,f)))==f and 0==0) else lG0(x,y,e,f,r,k)
def lH0(x:Nat,y:Nat,e:Nat,f:Nat,r:Nat,k:Nat)->Real:
    return sum(nc(k,m)*lG(x,y,e,f,r+m//2,k-m) for m in range(k+1))
@table(6,tri(lNE,0),lHR,lHK)
def lHT(s0:Nat,s1:Nat,s2:Nat,s3:Nat)->Real:
    return lH0(ta(s0),tb(s0),ta(s1),tb(s1),s2,s3) if 0==0 and 2*s2+s3<=ldg(ta(s1))+ldg(tb(s1))+(4 if s0==0 else 2 if tb(s0)==0 else 0) else 0
def lH(x:Nat,y:Nat,e:Nat,f:Nat,r:Nat,k:Nat)->Real:
    return lHT(tri(x,y),tri(e,f),r,k) if (0==0 and 2*(r)+(k)<=ldg(ta((tri(e,f))))+ldg(tb((tri(e,f))))+(4 if (tri(x,y))==0 else 2 if tb((tri(x,y)))==0 else 0)) and (ta((tri(x,y)))==x and tb((tri(x,y)))==y and ta((tri(e,f)))==e and tb((tri(e,f)))==f and 0==0) else lH0(x,y,e,f,r,k)
def lMo(x:Nat,y:Nat,e:Nat,f:Nat,i:Nat,j:Nat,k:Nat)->Real:
    return nm(i)*nm(j)*lH(max(x,y),min(x,y),max(e,f),min(e,f),i//2+j//2,k)
@table(4,lNP,9)
def llc(o:Nat,u:Nat,t:Nat)->Real:
    return lcf(ls(lpe(u)),lb(lpe(u)),lpi(u),lpj(u),lpk(u),t) if o==1 else 1
def lGr0(x:Nat,y:Nat,u:Nat,v:Nat)->Real:
    return sum(llc(x,u,a)*sum(llc(y,v,b)*lMo(x-1,y-1,lpe(u),lpe(v),ti(x,a,lpi(u))+ti(y,b,lpi(v)),tj(x,a,lpj(u))+tj(y,b,lpj(v)),tk(x,a,lpk(u))+tk(y,b,lpk(v))) for b in range(nt(y))) for a in range(nt(x)))
@table(4,4,lNP,lPW)
def lGrT(s0:Nat,s1:Nat,s2:Nat,s3:Nat)->Real:
    return lGr0(s0,s1,s2,lpl(lpc(s2),s3)) if s3<lpw(lpc(s2)) else 0
def lGr(x:Nat,y:Nat,u:Nat,v:Nat)->Real:
    return lGrT(x,y,u,lps(v)) if ((lps(v))<lpw(lpc((u)))) and (lpl(lpc((u)),(lps(v)))==v and 0==0) else lGr0(x,y,u,v)
def lGt0(x:Nat,y:Nat,u:Nat,v:Nat)->Real:
    return sum(lco(x,a)*sum(lco(y,b)*lGr(a,b,u,v) for b in range(4)) for a in range(4))
@table(4,4,lNP,lPW)
def lGtT(s0:Nat,s1:Nat,s2:Nat,s3:Nat)->Real:
    return lGt0(s0,s1,s2,lpl(lpc(s2),s3)) if s3<lpw(lpc(s2)) else 0
def lGt(x:Nat,y:Nat,u:Nat,v:Nat)->Real:
    return lGtT(x,y,u,lps(v)) if ((lps(v))<lpw(lpc((u)))) and (lpl(lpc((u)),(lps(v)))==v and 0==0) else lGt0(x,y,u,v)
def lB0(x:Nat,y:Nat,u:Nat,q:Nat)->Real:
    return sum(loc(q,b)*lGt(x,y,u,lop(q,b)) for b in range(lon(q)))
@table(4,4,lPW,lNO)
def lBT(s0:Nat,s1:Nat,s2:Nat,s3:Nat)->Real:
    return lB0(s0,s1,lpl(lcl(s3),s2),s3) if s2<lpw(lcl(s3)) and (s1==0 or s1==lty(s3)) else 0
def lB(x:Nat,y:Nat,u:Nat,q:Nat)->Real:
    return lBT(x,y,lps(u),q) if ((lps(u))<lpw(lcl((q))) and ((y)==0 or (y)==lty((q)))) and (lpl(lcl((q)),(lps(u)))==u and 0==0) else lB0(x,y,u,q)
def lBB(x:Nat,y:Nat,p:Nat,q:Nat)->Real:
    return sum(loc(p,a)*lB(x,y,lop(p,a),q) for a in range(lon(p))) if lcl(p)%4==lcl(q)%4 else 0
assert all(lpi(lop(p,a))%2==lcl(p)%2 and lpj(lop(p,a))%2==lcl(p)//2%2 for p in range(lNO) for a in range(lon(p)))
assert lNO==lM+121+(lM+121) and 0<lM
def oK(i:Nat,j:Nat)->Real: ...
def zd(i:Nat,j:Nat)->Real: ...
def td(i:Nat,j:Nat)->Real: ...
def ad(i:Nat,j:Nat)->Real: ...
def mu()->Real: ...
def zi(i:Nat,j:Nat)->Nat: ...
def zN_()->Nat: ...
zN=zN_()
def zS(i:Nat,j:Nat)->Real:
    return zd(max(i,j),min(i,j))
assert psd(zN,lambda i,j:zS(i,j))
def zZ(i:Nat,j:Nat)->Real:
    return zS(i,j) if i<zN and j<zN else 0
def tS(i:Nat,j:Nat)->Real:
    return td(max(i,j),min(i,j))
assert psd(zN,lambda i,j:tS(i,j))
def tZ(i:Nat,j:Nat)->Real:
    return tS(i,j) if i<zN and j<zN else 0
def aS(i:Nat,j:Nat)->Real:
    return ad(max(i,j),min(i,j))
assert psd(lM,lambda i,j:aS(i,j))
def aZ(i:Nat,j:Nat)->Real:
    return aS(i,j) if i<lM and j<lM else 0
def fy(i:Nat)->Nat:
    return 0 if i<lM else 1 if i<lM+91 else 2
@table(lM+121,lM+121)
def oFF(i:Nat,j:Nat)->Real:
    return lBB(fy(i),fy(j),i,j)
@table(lM+121,lM+121)
def oFY(i:Nat,j:Nat)->Real:
    return (1.0 if i==j else 0)-lBB(fy(i),0,i,lM+121+j)
@table(lM+121,lM+121)
def oFQ(i:Nat,j:Nat)->Real:
    return lBB(fy(i),3,i,lM+121+j)
@table(lM+121,lM+121)
def oKF(j:Nat,k:Nat)->Real:
    return sum(oK(j,l)*oFF(k,l) for l in range(lM+121))
assert psd(lM,lambda i,j:(1.0 if i==j else 0)-oFF(i,j))
assert psd(91,lambda i,j:-lBB(1,0,lM+i,lM+j)-(1.0 if i==j else 0))
assert psd(30,lambda i,j:-lBB(2,0,lM+91+i,lM+91+j)-(1.0 if i==j else 0))
@table(lM,lM)
def oK1(q:Nat,s:Nat)->Real:
    return 2*zZ(0,zi(q,s))+7*aZ(q,s)-(14*mu() if q==s else 0)+sum((zZ(zi(p,q),zi(r,s))+3*tZ(zi(p,q),zi(r,s)))*oFF(p,r) for p in range(lM) for r in range(lM))
assert psd(lM+121,lambda i,j:lBB(3,0,lM+121+i,lM+121+j)+2*sum(oK(i,k)*oFY(k,j) for k in range(lM+121))-sum(oFY(lM+k,i)*oFY(lM+k,j) for k in range(121))-(lBB(3,3,lM+121+i,lM+121+j)-2*sum(oK(i,k)*oFQ(k,j) for k in range(lM+121))+sum(oK(i,k)*oKF(j,k) for k in range(lM+121)))/0.11509-(oK1(i,j) if i<lM and j<lM else 0))
assert 0<=mu() and -57.60406<=-zZ(0,0)-56*mu()-9.92-0.00224+14/2.874
#CUT
@table(2,tri(lE2,0))
def l2s(z:Nat,e:Nat)->Real:
    return ls(ta(e))+ls(tb(e))
@table(2,tri(lE2,0))
def l2b(z:Nat,e:Nat)->Real:
    return lb(ta(e))+lb(tb(e)) if z==1 else 0
@table(2,tri(lE2,0))
def l2c(z:Nat,e:Nat)->Real:
    return lc(ta(e))+lc(tb(e)) if z==1 else 0
def l2g(e:Nat)->Nat:
    return ldg(ta(e))+ldg(tb(e))
@table(2,tri(lE2,0),rN,lDG+1,lDG+1)
def lC2(z:Nat,f:Nat,a:Nat,m:Nat,l:Nat)->Real:
    t=rT(a)
    s=l2s(z,f)
    b=l2b(z,f)
    return sqrt(pi/(s+t))*sum(nc(m,j)*(1/(2*(s+t)))**(j//2)*((t/(s+t))**l*(b/(s+t))**(m-j-l)*choose(m-j,l)) for j in range(m+1))
def lI0(z:Nat,e:Nat,f:Nat,n:Nat,a:Nat)->Real:
    t=rT(a)
    s=l2s(z,f)
    b=l2b(z,f)
    return nI(l2s(z,e)+s*t/(s+t),l2b(z,e)+b*t/(s+t),l2c(z,e)+l2c(z,f)-b*b/(s+t),n)
@table(2,tri(lE2,0),tri(lE2,0),2*lDG+1,rN)
def lIT(s0:Nat,s1:Nat,s2:Nat,s3:Nat,s4:Nat)->Real:
    return lI0(s0,s1,s2,s3,s4) if s3<=l2g(s1)+l2g(s2) and s2<=s1 else 0
def lI(z:Nat,e:Nat,f:Nat,n:Nat,a:Nat)->Real:
    return lIT(z,e,f,n,a) if ((n)<=l2g((e))+l2g((f)) and (f)<=(e)) and (0==0) else lI0(z,e,f,n,a)
def lII0(z:Nat,e:Nat,f:Nat,n:Nat,m:Nat,a:Nat)->Real:
    return (rW(a) if z==1 else 1)*sum(lC2(z,f,a,m,l)*lI(z,e,f,n+l,a) for l in range(m+1))
@table(2,tri(tri(lE2,0),0),lDG+1,lDG+1,rN)
def lIIT(s0:Nat,s1:Nat,s2:Nat,s3:Nat,s4:Nat)->Real:
    return lII0(s0,ta(s1),tb(s1),s2,s3,s4) if s2<=l2g(ta(s1)) and s3<=l2g(tb(s1)) else 0
def lII(z:Nat,e:Nat,f:Nat,n:Nat,m:Nat,a:Nat)->Real:
    return lIIT(z,tri(e,f),n,m,a) if ((n)<=l2g(ta((tri(e,f)))) and (m)<=l2g(tb((tri(e,f))))) and (ta((tri(e,f)))==e and tb((tri(e,f)))==f and 0==0) else lII0(z,e,f,n,m,a)
def ldc(d:Nat)->Nat:
    return ldi(d)%2+2*(ldj(d)%2)
def lJ0(d:Nat,e:Nat)->Real:
    return sum(lII(0,lde(d),lde(e),ldi(d),ldi(e),a)*lII(0,lde(d),lde(e),ldj(d),ldj(e),a)*lII(1,lde(d),lde(e),ldk(d),ldk(e),a) for a in range(rN))
@table(lND,lDW)
def lJT(s0:Nat,s1:Nat)->Real:
    return lJ0(s0,ldo(ldc(s0))+s1) if ldo(ldc(s0))+s1<=s0 else 0
def lJ(d:Nat,e:Nat)->Real:
    return lJT(d,e-ldo(ldc(d))) if (ldo(ldc((d)))+(e-ldo(ldc(d)))<=(d)) and (ldo(ldc((d)))+(e-ldo(ldc(d)))==e and 0==0) else lJ0(d,e)
def lTa0(d:Nat,u:Nat,q:Nat)->Real:
    return sum(loc(q,b)*lJ(max(d,ldp(u,lop(q,b))),min(d,ldp(u,lop(q,b)))) for b in range(lon(q)))
@table(lP2,lDW,lM)
def lTaT(s0:Nat,s1:Nat,s2:Nat)->Real:
    return lTa0(ldo(nx(lpc(s0),lcl(s2)))+s1,s0,s2) if s1<ldw(nx(lpc(s0),lcl(s2))) and lcl(s2)<=lpc(s0)+0 else 0
def lTa(d:Nat,u:Nat,q:Nat)->Real:
    return lTaT(u,d-ldo(ldc(d)),q) if ((d-ldo(ldc(d)))<ldw(nx(lpc((u)),lcl((q)))) and lcl((q))<=lpc((u))+0) and (ldo(nx(lpc((u)),lcl((q))))+(d-ldo(ldc(d)))==d and 0==0) else lTa0(d,u,q)
@table(tri(lM,0))
def ltc(t:Nat)->Nat:
    return nx(lcl(ta(t)),lcl(tb(t)))
def lTb0(d:Nat,p:Nat,q:Nat)->Real:
    return sum(loc(p,a)*lTa(d,lop(p,a),q) for a in range(lon(p)))
@table(lDW,tri(lM,0))
def lTbT(s0:Nat,s1:Nat)->Real:
    return lTb0(ldo(ltc(s1))+s0,ta(s1),tb(s1)) if s0<ldw(ltc(s1)) else 0
def lTb(d:Nat,p:Nat,q:Nat)->Real:
    return lTbT(d-ldo(ldc(d)),tri(p,q)) if ((d-ldo(ldc(d)))<ldw(ltc((tri(p,q))))) and (ldo(ltc((tri(p,q))))+(d-ldo(ldc(d)))==d and ta((tri(p,q)))==p and tb((tri(p,q)))==q and 0==0) else lTb0(d,p,q)
def lTc0(p:Nat,q:Nat,u:Nat,s:Nat)->Real:
    return sum(loc(s,b)*lTb(ldp(u,lop(s,b)),p,q) for b in range(lon(s)))
@table(tri(lM,0),lM,lQW)
def lTcT(s0:Nat,s1:Nat,s2:Nat)->Real:
    return lTc0(ta(s0),tb(s0),lpl(nx(ltc(s0),lcl(s1)),s2),s1) if s2<lqw(nx(ltc(s0),lcl(s1))) and lcl(s1)<=nx(ltc(s0),lcl(s1))+0 else 0
def lTc(p:Nat,q:Nat,u:Nat,s:Nat)->Real:
    return lTcT(tri(p,q),s,lps(u)) if ((lps(u))<lqw(nx(ltc((tri(p,q))),lcl((s)))) and lcl((s))<=nx(ltc((tri(p,q))),lcl((s)))+0) and (ta((tri(p,q)))==p and tb((tri(p,q)))==q and lpl(nx(ltc((tri(p,q))),lcl((s))),(lps(u)))==u and 0==0) else lTc0(p,q,u,s)
def lTd(p:Nat,q:Nat,r:Nat,s:Nat)->Real:
    return sum(loc(r,a)*lTc(p,q,lop(r,a),s) for a in range(lon(r)))
def lV(p:Nat,r:Nat,q:Nat,s:Nat)->Real:
    return lTd(max(p,q),min(p,q),max(r,s),min(r,s))
assert all(lop(p,a)<lP2 for p in range(lM) for a in range(lon(p)))
assert all(ta(lde(ldp(u,v)))==max(lpe(u),lpe(v)) and tb(lde(ldp(u,v)))==min(lpe(u),lpe(v)) and ldi(ldp(u,v))==lpi(u)+lpi(v) and ldj(ldp(u,v))==lpj(u)+lpj(v) and ldk(ldp(u,v))==lpk(u)+lpk(v) for u in range(lP2) for v in range(lP2))
def bn(i:Nat)->Nat: ...
def bp(i:Nat,j:Nat)->Nat: ...
def bq(i:Nat,j:Nat)->Nat: ...
def bm(i:Nat,j:Nat)->Nat: ...
def sn(i:Nat,j:Nat)->Nat: ...
def sl(i:Nat,j:Nat,k:Nat)->Nat: ...
def bW_()->Nat: ...
bW=bW_()
def bc(a:Nat,b:Nat)->Nat:
    return nx(lcl(a%lM),lcl(b%lM))
def bK(a:Nat,b:Nat,c:Nat,d:Nat)->Real:
    return 2*(zZ(zi(c,a),zi(b,d))-tZ(zi(c,a),zi(b,d))-2*tZ(zi(d,a),zi(b,c))+((mu() if a==c else 0)-aZ(a,c) if b==d else 0))
def bKs(a:Nat,b:Nat,c:Nat,d:Nat)->Real:
    return bK(a,b,c,d)+bK(b,a,d,c)+bK(c,d,a,b)+bK(d,c,b,a)
def bs(s:Nat)->Real:
    return 1 if s==0 else -1
assert all(bc(a,b)==bc(c,d) or bK(a,b,c,d)==0 for a in range(lM) for b in range(lM) for c in range(lM) for d in range(lM))
assert all(bp(k,i)<lM and bq(k,i)<lM and bc(bp(k,i),bq(k,i))==k for k in range(4) for i in range(bn(k)))
assert all(sum((bm(k,i) if bp(k,i)==a and bq(k,i)==b else 0)+(bm(k,i) if bq(k,i)==a and bp(k,i)==b else 0) for i in range(bn(k)))==(2 if bc(a,b)==k else 0) for k in range(4) for a in range(lM) for b in range(lM))
def bR0(k:Nat,s:Nat,i:Nat,j:Nat)->Real:
    return 2*(lV(bp(k,i),bq(k,i),bp(k,j),bq(k,j))+bs(s)*lV(bp(k,i),bq(k,i),bq(k,j),bp(k,j)))+(0.0000001 if i==j else 0)
@table(8,bW,bW)
def bRT(s0:Nat,s1:Nat,s2:Nat)->Real:
    return bR0(s0//2,s0%2,s1,s2) if s1<bn(s0//2) and s2<=s1 else 0
def bR(k:Nat,s:Nat,i:Nat,j:Nat)->Real:
    return bRT(2*k+s,i,j) if ((i)<bn((2*k+s)//2) and (j)<=(i)) and ((2*k+s)//2==k and (2*k+s)%2==s and 0==0) else bR0(k,s,i,j)
def bRR(k:Nat,s:Nat,i:Nat,j:Nat)->Real:
    return bR(k,s,max(i,j),min(i,j))
def bKb0(k:Nat,s:Nat,i:Nat,j:Nat)->Real:
    return (bKs(bp(k,i),bq(k,i),bp(k,j),bq(k,j))+bs(s)*bKs(bp(k,i),bq(k,i),bq(k,j),bp(k,j)))*bm(k,i)*bm(k,j)/32
@table(8,bW,bW)
def bKbT(s0:Nat,s1:Nat,s2:Nat)->Real:
    return bKb0(s0//2,s0%2,s1,s2) if s1<bn(s0//2) and s2<bn(s0//2) else 0
def bKb(k:Nat,s:Nat,i:Nat,j:Nat)->Real:
    return bKbT(2*k+s,i,j) if ((i)<bn((2*k+s)//2) and (j)<bn((2*k+s)//2)) and ((2*k+s)//2==k and (2*k+s)%2==s and 0==0) else bKb0(k,s,i,j)
assert all(all(sl(k,a,t)<bn(k) for t in range(sn(k,a))) and all(bKb(k,s,a,l)==0 or sum(1 if sl(k,a,t)==l else 0 for t in range(sn(k,a)))==1 for l in range(bn(k))) for k in range(4) for s in range(2) for a in range(bn(k)))
def bX0(k:Nat,s:Nat,i:Nat,j:Nat)->Real:
    return sum(bKb(k,s,j,sl(k,j,t))*bRR(k,s,i,sl(k,j,t)) for t in range(sn(k,j)))
@table(8,bW,bW)
def bXT(s0:Nat,s1:Nat,s2:Nat)->Real:
    return bX0(s0//2,s0%2,s1,s2) if s1<bn(s0//2) and s2<bn(s0//2) else 0
def bX(k:Nat,s:Nat,i:Nat,j:Nat)->Real:
    return bXT(2*k+s,i,j) if ((i)<bn((2*k+s)//2) and (j)<bn((2*k+s)//2)) and ((2*k+s)//2==k and (2*k+s)%2==s and 0==0) else bX0(k,s,i,j)
def bF0(k:Nat,s:Nat,i:Nat,j:Nat)->Real:
    return bRR(k,s,i,j)
@table(8,bW,bW)
def bFT(s0:Nat,s1:Nat,s2:Nat)->Real:
    return bF0(s0//2,s0%2,s1,s2) if s1<bn(s0//2) and s2<bn(s0//2) else 0
def bF(k:Nat,s:Nat,i:Nat,j:Nat)->Real:
    return bFT(2*k+s,i,j) if ((i)<bn((2*k+s)//2) and (j)<bn((2*k+s)//2)) and ((2*k+s)//2==k and (2*k+s)%2==s and 0==0) else bF0(k,s,i,j)
def bY0(k:Nat,s:Nat,i:Nat,j:Nat)->Real:
    return sum(bF(k,s,j,a)*bX(k,s,i,a) for a in range(bn(k)))
@table(8,bW,bW)
def bYT(s0:Nat,s1:Nat,s2:Nat)->Real:
    return bY0(s0//2,s0%2,s1,s2) if s1<bn(s0//2) and s2<=s1 else 0
def bY(k:Nat,s:Nat,i:Nat,j:Nat)->Real:
    return bYT(2*k+s,i,j) if ((i)<bn((2*k+s)//2) and (j)<=(i)) and ((2*k+s)//2==k and (2*k+s)%2==s and 0==0) else bY0(k,s,i,j)
assert all(psd(bn(k),lambda i,j:bRR(k,s,i,j)-bY(k,s,max(i,j),min(i,j))-(0.000000000001 if i==j else 0)) for k in range(4) for s in range(2))
```

The certificate's arrays, by value or by size: aN_ = 49; aw_: 49; at_: 49; mN_ = 77; mw_: 77; mt_: 77; rN_ = 26; rw_: 26; rt_: 26; ug: 2 × 11 × 34; ugc: 9 × 2; us_ = [15000.0, 2250.0, 510.0, 144.0, 46.5, 16.3, 5.95, 2.2, 0.85, 0.33, 0.125, 234.0, 35.16, 7.989, 2.212, 0.6669, 0.2089]; uNE_ = 17; uNP_ = 102; uNO_ = 33; uPW_ = 34; uE2_ = 17; uP2_ = 102; uM_ = 33; uND_ = 2754; uDW_ = 1377; uQW_ = 34; uOW_ = 0; uDG_ = 4; uHR_ = 5; uHK_ = 9; uce = [0, 0, 0, 0, 0, 0, 0, 0, 0, 0, 0, 1, 1, 1, 1, 1, 1]; udg = [2, 2, 2, 2, 2, 2, 2, 2, 2, 2, 2, 2, 2, 2, 2, 2, 2]; upo = [0]; uoo = [0]; uow = [0]; upw = [34, 34, 34, 0]; upl: 4 × 34; ups: 102; uqw = [34, 34, 34, 0]; udo = [0, 1377, 1836, 2295]; udw = [1377, 459, 459, 459]; ude: 2754; udi: 2754; udj: 2754; udk: 2754; udp: 102 × 102; uty = [0, 0, 0, 0, 0, 0, 0, 0, 0, 0, 0, 0, 0, 0, 0, 0, 0, 0, 0, 0, 0, 0, 0, 0, 0, 0, 0, 0, 0, 0, 0, 0, 0]; ta: 45150; tb: 45150; ls_: 94; lNE_ = 94; lNP_ = 1620; lNO_ = 444; lPW_ = 656; lE2_ = 17; lP2_ = 242; lM_ = 101; lND_ = 7640; lDW_ = 2790; lQW_ = 106; lOW_ = 0; lDG_ = 8; lHR_ = 9; lHK_ = 17; lce: 94; ldg: 94; lpo = [0]; loo = [0]; low = [0]; lpw = [656, 372, 372, 220]; lpl: 4 × 656; lps: 1620; lqw = [106, 54, 54, 28]; ldo = [0, 2790, 4623, 6456]; ldw = [2790, 1833, 1833, 1184]; lde: 7640; ldi: 7640; ldj: 7640; ldk: 7640; ldp: 242 × 242; lon: 444; lop_: 444 × 550; loc: 444 × 550; lcl: 444; ….

The calls to `show` printed:

```text
[-2.064259738583040059184196e-5 +/- 6.26e-31]
```

## Proof

Comments that start with `-->` or `/->` are Lean's own output: what is new in the first goal and its hypotheses before the next tactic, apart from very long entries. In them, … is a subterm that hasn't changed since that goal or hypothesis was last shown.

```lean
section SA
open MeasureTheory Finset Function
noncomputable section
abbrev X := Fin 3 → ℝ
def sq3 (x : X) : ℝ := ∑ k, x k ^ 2
def rr (x : X) : ℝ := √(sq3 x)
lemma sq3_nn (x : X) : 0 ≤ sq3 x := by unfold sq3; positivity
lemma rr_nn (x : X) : 0 ≤ rr x := Real.sqrt_nonneg _
lemma rr_sq (x : X) : rr x ^ 2 = sq3 x := Real.sq_sqrt (sq3_nn x)
lemma le_sq3 (x : X) (k) : x k ^ 2 ≤ sq3 x := single_le_sum (f := fun k => x k ^ 2) (fun _ _ => sq_nonneg _) (mem_univ k)
lemma le_rr (x : X) (k) : |x k| ≤ rr x := Real.abs_le_sqrt (le_sq3 x k)
@[fun_prop] lemma sq3_c : Continuous sq3 := by unfold sq3; fun_prop
@[fun_prop] lemma rr_c : Continuous rr := by unfold rr; fun_prop
section
variable {E : Type} [MeasureSpace E] {f g : E → ℝ}
structure Bd (f : E → ℝ) : Prop where
  m : Measurable f
  b : ∃ C, ∀ x, |f x| ≤ C
lemma Bd.const (c : ℝ) : Bd (fun _ : E => c) := ⟨measurable_const, |c|, fun _ => le_rfl⟩
lemma Bd.add (h : Bd f) (k : Bd g) : Bd (fun x => f x + g x) := …  -- left out, as it's much like another proof
lemma Bd.mul (h : Bd f) (k : Bd g) : Bd (fun x => f x * g x) := …  -- left out, as it's much like another proof
lemma Bd.sum {ι} (s : Finset ι) {f : ι → E → ℝ} (h : ∀ i, Bd (f i)) : Bd (fun x => ∑ i ∈ s, f i x) := …  -- left out, as it's much like another proof
lemma Bd.comp {F : Type} [MeasureSpace F] (h : Bd f) {p : F → E} (k : Measurable p) : Bd (fun x => f (p x)) :=
  ⟨h.m.comp k, h.b.imp fun _ h _ => h _⟩
lemma Bd.int (h : Bd f) (k : Integrable g) : Integrable (fun x => f x * g x) := by
  obtain ⟨a, C, h⟩ := h
  exact k.bdd_mul a.aestronglyMeasurable (ae_of_all _ h)
lemma Bd.int' (h : Bd f) (k : Integrable g) : Integrable (fun x => g x * f x) := by
  simpa only [mul_comm] using h.int k
structure Dec (f : E → ℝ) : Prop where
  b : Bd f
  i : Integrable f
lemma Bd.dec (h : Bd f) (k : Dec g) : Dec (fun x => f x * g x) := ⟨h.mul k.b, h.int k.i⟩
lemma Dec.mul (h : Dec f) (k : Dec g) : Dec (fun x => f x * g x) := h.b.dec k
lemma Dec.sq (h : Dec f) : Dec (fun x => f x ^ 2) := by simpa only [pow_two] using h.mul h
lemma Dec.add (h : Dec f) (k : Dec g) : Dec (fun x => f x + g x) := ⟨h.b.add k.b, h.i.add k.i⟩
lemma Dec.c (h : Dec f) (c : ℝ) : Dec (fun x => c * f x) := (Bd.const c).dec h
lemma Dec.sum {ι} (s : Finset ι) {f : ι → E → ℝ} (h : ∀ i, Dec (f i)) : Dec (fun x => ∑ i ∈ s, f i x) :=
  ⟨Bd.sum s fun i => (h i).b, integrable_finset_sum _ fun i _ => (h i).i⟩
lemma Dec.l2 (h : Dec f) : MemLp f 2 := (memLp_two_iff_integrable_sq h.i.1).2 h.sq.i
lemma isum {ι} (s : Finset ι) (c : ι → ℝ) {f : ι → E → ℝ} (h : ∀ i, Integrable (f i)) :
    ∫ x, ∑ i ∈ s, c i * f i x = ∑ i ∈ s, c i * ∫ x, f i x := by
  rw [integral_finset_sum _ fun i _ => (h i).const_mul _]; simp only [integral_const_mul]
/-- integrable with a given integral -/
structure HI (f : E → ℝ) (v : ℝ) : Prop where
  i : Integrable f
  e : ∫ x, f x = v
lemma Dec.hi (h : Dec f) : HI f (∫ x, f x) := ⟨h.i, rfl⟩
lemma HI.add {a b} (h : HI f a) (k : HI g b) : HI (fun x => f x + g x) (a + b) := ⟨h.i.add k.i, by rw [integral_add h.i k.i, h.e, k.e]⟩
lemma HI.c {a} (h : HI f a) (c : ℝ) : HI (fun x => c * f x) (c * a) := ⟨h.i.const_mul c, by rw [integral_const_mul, h.e]⟩
lemma HI.sum {ι} (s : Finset ι) {f : ι → E → ℝ} {a : ι → ℝ} (h : ∀ i ∈ s, HI (f i) (a i)) : HI (fun x => ∑ i ∈ s, f i x) (∑ i ∈ s, a i) := …  -- left out, as it's much like another proof
lemma HI.cg {a b} (h : HI f a) (k : ∀ x, f x = g x) (e : a = b) : HI g b := by rwa [← funext k, ← e]
lemma HI.le {a b} (h : HI f a) (k : HI g b) (e : ∀ x, f x ≤ g x) : a ≤ b := by rw [← h.e, ← k.e]; exact integral_mono h.i k.i e
lemma HI.ale {a b} (h : HI f a) (k : HI g b) (e : ∀ᵐ x, f x ≤ g x) : a ≤ b := by rw [← h.e, ← k.e]; exact integral_mono_ae h.i k.i e
def DS (E : Type) [MeasureSpace E] : Submodule ℝ (E → ℝ) where
  carrier := {f | Dec f}
  add_mem' := Dec.add
  zero_mem' := ⟨Bd.const 0, integrable_zero _ _ _⟩
  smul_mem' c _ h := Dec.c h c
lemma dsd (f : DS E) : Dec f.1 := f.2
def ip : DS E →ₗ[ℝ] DS E →ₗ[ℝ] ℝ := LinearMap.mk₂ ℝ (fun f g => ∫ x, f.1 x * g.1 x)
  (fun f g h => by simpa [add_mul] using integral_add ((dsd f).mul h.2).i ((dsd g).mul h.2).i)
  (fun c f g => by simp [mul_assoc, integral_const_mul])
  (fun f g h => by simpa [mul_add] using integral_add ((dsd f).mul g.2).i ((dsd f).mul h.2).i)
  (fun c f g => by simp [mul_left_comm _ c, integral_const_mul])
lemma ip_eq (f g : DS E) : ip f g = ∫ x, f.1 x * g.1 x := rfl
lemma ip_s (f g : DS E) : ip f g = ip g f := by simp only [ip_eq, mul_comm]
lemma ip_nn (f : DS E) : 0 ≤ ip f f := integral_nonneg fun _ => mul_self_nonneg _
end
section
variable {E : Type} [NormedAddCommGroup E] [NormedSpace ℝ E] {f g : E → ℝ}
def DD (v : E) (f : E → ℝ) (x : E) : ℝ := fderiv ℝ f x v
lemma DD_line (h : Differentiable ℝ f) (v x : E) : HasDerivAt (fun t : ℝ => f (x + t • v)) (DD v f x) 0 := (h x).hasFDerivAt.hasLineDerivAt v
lemma DD_of (h : Differentiable ℝ f) {v x : E} {d} (k : HasDerivAt (fun t : ℝ => f (x + t • v)) d 0) : DD v f x = d := (DD_line h v x).unique k
lemma DD_add (h : Differentiable ℝ f) (k : Differentiable ℝ g) (v) : DD v (fun x => f x + g x) = fun x => DD v f x + DD v g x :=
  funext fun x => DD_of (h.add k) ((DD_line h v x).add (DD_line k v x))
lemma DD_c (h : Differentiable ℝ f) (c v) : DD v (fun x => c * f x) = fun x => c * DD v f x :=
  funext fun x => DD_of (h.const_mul c) ((DD_line h v x).const_mul c)
lemma DD_sum {ι} (s : Finset ι) (c : ι → ℝ) {f : ι → E → ℝ} (h : ∀ i, Differentiable ℝ (f i)) (v x) : DD v (fun x => ∑ i ∈ s, c i * f i x) x = ∑ i ∈ s, c i * DD v (f i) x :=
  DD_of (by fun_prop) (HasDerivAt.fun_sum fun i _ => (DD_line (h i) v x).const_mul _)
variable [MeasureSpace E]
structure N1 (f : E → ℝ) : Prop where
  df : Differentiable ℝ f
  d : Dec f
  dd : ∀ v, Dec (DD v f)
lemma N1.add (h : N1 f) (k : N1 g) : N1 (fun x => f x + g x) := ⟨h.df.add k.df, h.d.add k.d, fun v => by rw [DD_add h.df k.df]; /-> ⊢ Dec fun x => DD v f x + DD v g x -/ exact (h.dd v).add (k.dd v)⟩
lemma N1.c (h : N1 f) (c : ℝ) : N1 (fun x => c * f x) := ⟨h.df.const_mul c, h.d.c c, fun v => by rw [DD_c h.df]; /-> ⊢ Dec fun x => c * DD v f x -/ exact (h.dd v).c c⟩
lemma N1.z : N1 (fun _ : E => 0) := ⟨by fun_prop, (DS E).zero_mem, fun v => by unfold DD; simp; /-> ⊢ Dec fun x => 0 -/ exact (DS E).zero_mem⟩
lemma N1.sum {ι} (s : Finset ι) {f : ι → E → ℝ} (h : ∀ i, N1 (f i)) : N1 (fun x => ∑ i ∈ s, f i x) := by
  classical
  induction s using Finset.induction with
  --> ⊢ N1 fun x => ∑ i ∈ ∅, f i x
  | empty => simpa using N1.z
  --> a : ι;  n : a ∉ s;  ih : N1 fun x => ∑ i ∈ s, f i x  ⊢ N1 fun x => ∑ i ∈ insert a s, f i x
  | insert a s n ih => simpa [sum_insert n] using (h a).add ih
variable [BorelSpace E] [FiniteDimensional ℝ E] [(volume : Measure E).IsAddHaarMeasure]
lemma dec_cs (h : Continuous f) (k : HasCompactSupport f) : Dec f := ⟨⟨h.measurable, h.bounded_above_of_compact_support k⟩, h.integrable_of_hasCompactSupport k⟩
lemma n1_cs (h : ContDiff ℝ (⊤ : ℕ∞) f) (k : HasCompactSupport f) : N1 f :=
  ⟨h.differentiable (by simp), dec_cs h.continuous k, fun v => dec_cs ((h.continuous_fderiv (by simp)).clm_apply continuous_const) (k.fderiv_apply ℝ v)⟩
lemma ibp (v : E) (h : Differentiable ℝ f) (a : Bd f) (b : Bd (DD v f)) (k : N1 g) : ∫ x, f x * DD v g x = -∫ x, DD v f x * g x :=
  integral_mul_fderiv_eq_neg_fderiv_mul_of_integrable (b.int k.d.i) (a.int (k.dd v).i) (a.int k.d.i) (fun x _ => h x) (fun x _ => k.df x)
lemma hardy0 (h : N1 f) (l : E → X) (hl : Differentiable ℝ l) (v : Fin 3 → E)
    (hv : ∀ k x (t : ℝ), l (x + t • v k) = l x + t • Pi.single k 1) {d : ℝ} (hd : 0 < d) :
    Integrable (fun x => (sq3 (l x) + d)⁻¹ * f x ^ 2) ∧ ∫ x, (sq3 (l x) + d)⁻¹ * f x ^ 2 ≤ 4 * ∑ k, ∫ x, DD (v k) f x ^ 2 := by
  have lc := hl.continuous
  --> lc : Continuous l
  have p (x) : 0 < sq3 (l x) + d := by linarith [sq3_nn (l x)]
  have b : Bd fun x => (sq3 (l x) + d)⁻¹ := ⟨by fun_prop, d⁻¹, fun x => by rw [abs_of_pos (inv_pos.2 (p x))]; /-> x : E  ⊢ (sq3 (l x) + d)⁻¹ ≤ d⁻¹ -/ exact inv_anti₀ hd (by linarith [sq3_nn (l x)])⟩
  let w (k x) := l x k * (sq3 (l x) + d)⁻¹
  have wd (k) : Differentiable ℝ (w k) := Differentiable.mul (by fun_prop) (Differentiable.inv (by unfold sq3; fun_prop) fun x => (p x).ne')
  have wb (k) : Bd (w k) := ⟨(wd k).continuous.measurable, 1 + d⁻¹, fun x => by
    --> k : Fin 3;  x : E  ⊢ |w k x| ≤ 1 + d⁻¹
    simp only [w]; rw [← div_eq_mul_inv, abs_div, abs_of_pos (p x), div_le_iff₀ (p x)]
    --> ⊢ |l x k| ≤ (1 + d⁻¹) * (sq3 (l x) + d)
    nlinarith [le_sq3 (l x) k, sq_abs (l x k), sq_nonneg (|l x k| - 1), inv_mul_cancel₀ hd.ne', mul_nonneg (inv_pos.2 hd).le (sq3_nn (l x)), abs_nonneg (l x k)]⟩
  have we (k) : DD (v k) (w k) = fun x => (sq3 (l x) + d)⁻¹ + -2 * (w k x * w k x) := by
    funext x; apply DD_of (wd k)
    --> x : E  ⊢ HasDerivAt (fun t => w k (x + t • v k)) ((sq3 (l x) + d)⁻¹ + -2 * (w k x * w k x)) 0
    have e (t : ℝ) : sq3 (l x + t • Pi.single k 1) = sq3 (l x) + t * (2 * l x k + t) := by
      fin_cases k <;> simp [sq3, Fin.sum_univ_three] <;> ring
    simp only [w, hv, e]
    --> ⊢ HasDerivAt (fun t => (l x + t • Pi.single k 1) k * (sq3 (l x) + t * (2 * l x k + t) + d)⁻¹) ((sq3 (l x) + d)⁻¹ + -2 * (l x k * (sq3 (l x) + d)⁻¹ * (l x k * (sq3 (l x) + d)⁻¹))) 0
    have i := hasDerivAt_id' (0:ℝ)
    --> i : HasDerivAt (fun x => x) 1 0
    have := (i.const_add (l x k)).fun_mul ((((i.fun_mul (i.const_add (2 * l x k))).const_add (sq3 (l x))).add_const d).fun_inv (by simpa using (p x).ne'))
    --> this : HasDerivAt (fun i => (l x k + i) * (sq3 (l x) + i * (2 * l x k + i) + d)⁻¹) (1 * (sq3 (l x) + 0 * (2 * l x k + 0) + d)⁻¹ + (l x k + 0) * (-(1 * (2 * l x k + 0) + 0 * 1) / (sq3 (l x) + 0 * (2 * l x k + 0) + d) ^ 2)) 0
    simp only [Pi.add_apply, Pi.smul_apply, Pi.single_eq_same, smul_eq_mul, mul_one]
    --> ⊢ HasDerivAt (fun t => (l x k + t) * …) … 0
    refine this.congr_deriv ?_
    --> ⊢ 1 * (sq3 (l x) + 0 * (2 * l x k + 0) + d)⁻¹ + (l x k + 0) * (-(1 * (2 * l x k + 0) + 0 * 1) / (sq3 (l x) + 0 * (2 * l x k + 0) + d) ^ 2) = (sq3 (l x) + d)⁻¹ + …
    have := p x
    --> this : 0 < sq3 (l x) + d
    simp; /-> ⊢ l x k * (-(2 * l x k) / (sq3 (l x) + d) ^ 2) = -(2 * …) -/ field_simp
  have fe (u) : DD u (fun x => f x ^ 2) = fun x => 2 * (f x * DD u f x) := funext fun x => DD_of (h.df.pow 2) (((DD_line h.df u x).fun_pow 2).congr_deriv (by simp; /-> u x : E  ⊢ 2 * f x * DD u f x = 2 * (f x * DD u f x) -/ ring))
  have f2 : N1 fun x => f x ^ 2 := ⟨h.df.pow 2, h.d.sq, fun u => by rw [fe]; /-> u : E  ⊢ Dec fun x => 2 * (f x * DD u f x) -/ exact (h.d.mul (h.dd u)).c 2⟩
  have wb' (k) : Bd (DD (v k) (w k)) := by rw [we]; /-> ⊢ Bd fun x => (sq3 (l x) + d)⁻¹ + -2 * (w k x * w k x) -/ exact b.add ((Bd.const _).mul ((wb k).mul (wb k)))
  refine ⟨b.int f2.d.i, ?_⟩
  --> ⊢ ∫ (x : E), (sq3 (l x) + d)⁻¹ * f x ^ 2 ≤ 4 * ∑ k, ∫ (x : E), DD (v k) f x ^ 2
  have := (b.dec f2.d).hi.le (HI.sum univ fun k _ => ((h.dd (v k)).sq.hi.c 4).add ((((wb k).dec (f2.dd (v k))).hi.add ((wb' k).dec f2.d).hi).c 2)) (fun x => by
    --> x : E
    --> ⊢ (sq3 (l x) + d)⁻¹ * f x ^ 2 ≤ ∑ i, (4 * DD (v i) f x ^ 2 + 2 * (w i x * DD (v i) (fun x => f x ^ 2) x + DD (v i) (w i) x * f x ^ 2))
    have : ∑ k, w k x ^ 2 ≤ (sq3 (l x) + d)⁻¹ := by
      simp only [w, mul_pow, ← sum_mul]; change sq3 (l x) * _ ≤ _
      --> ⊢ sq3 (l x) * (sq3 (l x) + d)⁻¹ ^ 2 ≤ (sq3 (l x) + d)⁻¹
      have := p x; field_simp; /-> this : 0 < sq3 (l x) + d  ⊢ sq3 (l x) ≤ sq3 (l x) + d -/ linarith
    simp only [we, fe, Fin.sum_univ_three] at this ⊢
    --> this : w 0 x ^ 2 + w 1 x ^ 2 + w 2 x ^ 2 ≤ (sq3 (l x) + d)⁻¹
    --> ⊢ (sq3 (l x) + d)⁻¹ * f x ^ 2 ≤ 4 * DD (v 0) f x ^ 2 + 2 * (w 0 x * (2 * (f x * DD (v 0) f x)) + ((sq3 (l x) + d)⁻¹ + -2 * (w 0 x * w 0 x)) * f x ^ 2) + (4 * DD (v 1) f x ^ 2 + 2 * (w 1 x * (2 * (f x * DD (v 1) f x)) + ((sq3 (l x) + d)⁻¹ + -2 * (w 1 x * w 1 x)) * f x ^ 2)) + (4 * DD (v 2) f x ^ 2 + 2 * (w 2 x * (2 * (f x * DD (v 2) f x)) + ((sq3 (l x) + d)⁻¹ + -2 * (w 2 x * w 2 x)) * f x ^ 2))
    have s (k) := sq_nonneg (2 * DD (v k) f x + w k x * f x)
    --> s : ∀ (k : Fin 3), 0 ≤ (2 * DD (v k) f x + w k x * f x) ^ 2
    linarith [s 0, s 1, s 2, mul_le_mul_of_nonneg_right this (sq_nonneg (f x))])
  --> this : ∫ (x : E), (sq3 (l x) + d)⁻¹ * f x ^ 2 ≤ ∑ i, ((4 * ∫ (x : E), DD (v i) f x ^ 2) + 2 * ((∫ (x : E), w i x * DD (v i) (fun x => f x ^ 2) x) + ∫ (x : E), DD (v i) (w i) x * f x ^ 2))
  simpa only [ibp _ (wd _) (wb _) (wb' _) f2, neg_add_cancel, mul_zero, add_zero, mul_sum] using this
lemma hardy (h : N1 f) (l : E → X) (hl : Differentiable ℝ l) (v : Fin 3 → E)
    (hv : ∀ k x (t : ℝ), l (x + t • v k) = l x + t • Pi.single k 1) :
    ∃ a, HI (fun x => (sq3 (l x))⁻¹ * f x ^ 2) a ∧ a ≤ 4 * ∑ k, ∫ x, DD (v k) f x ^ 2 := by
  have lc := hl.continuous
  --> lc : Continuous l
  have fc := h.df.continuous
  --> fc : Continuous f
  have nn : 0 ≤ᵐ[volume] fun x => (sq3 (l x))⁻¹ * f x ^ 2 := ae_of_all _ fun x => by have := sq3_nn (l x); dsimp; /-> x : E;  this : 0 ≤ sq3 (l x)  ⊢ 0 ≤ (sq3 (l x))⁻¹ * f x ^ 2 -/ positivity
  have m : Measurable fun x => (sq3 (l x))⁻¹ * f x ^ 2 := by fun_prop
  have : ∫⁻ x, .ofReal ((sq3 (l x))⁻¹ * f x ^ 2) ≤ .ofReal (4 * ∑ k, ∫ x, DD (v k) f x ^ 2) := by
    refine le_trans (lintegral_mono fun x => ?_) ((lintegral_liminf_le (u := Filter.atTop) (f := fun (n : ℕ) x => .ofReal ((sq3 (l x) + 1 / (n + 1))⁻¹ * f x ^ 2)) (fun n => by fun_prop)).trans ?_)
    --> x : E
    --> ⊢ … ≤ Filter.liminf (fun i => ENNReal.ofReal ((sq3 (l x) + 1 / (↑i + 1))⁻¹ * f x ^ 2)) Filter.atTop
    · by_cases z : sq3 (l x) = 0
      --> z : sq3 (l x) = 0
      · simp [z]
      --> z : ¬sq3 (l x) = 0
      refine (Filter.Tendsto.liminf_eq (ENNReal.tendsto_ofReal (Filter.Tendsto.mul_const _ (Filter.Tendsto.inv₀ ?_ z)))).ge
      --> ⊢ Filter.Tendsto (fun i => sq3 (l x) + 1 / (↑i + 1)) Filter.atTop (nhds (sq3 (l x)))
      simpa using tendsto_one_div_add_atTop_nhds_zero_nat.const_add (sq3 (l x))
    --> ⊢ Filter.liminf (fun i => ∫⁻ (a : E), ENNReal.ofReal ((sq3 (l a) + 1 / (↑i + 1))⁻¹ * f a ^ 2)) Filter.atTop ≤ …
    · refine Filter.liminf_le_of_frequently_le' (.of_forall fun n => ?_)
      --> n : ℕ  ⊢ ∫⁻ (a : E), ENNReal.ofReal ((sq3 (l a) + 1 / (↑n + 1))⁻¹ * f a ^ 2) ≤ …
      obtain ⟨a, b⟩ := hardy0 h l hl v hv (d := 1 / (n + 1)) (by positivity)
      --> a : Integrable (fun x => (sq3 (l x) + 1 / (↑n + 1))⁻¹ * f x ^ 2) volume
      --> b : ∫ (x : E), (sq3 (l x) + 1 / (↑n + 1))⁻¹ * f x ^ 2 ≤ 4 * ∑ k, ∫ (x : E), DD (v k) f x ^ 2
      rw [← ofReal_integral_eq_lintegral_ofReal a (ae_of_all _ fun x => by have := sq3_nn (l x); dsimp; /-> x : E;  this : 0 ≤ sq3 (l x)  ⊢ 0 ≤ (sq3 (l x) + 1 / (↑n + 1))⁻¹ * f x ^ 2 -/ positivity)]
      --> ⊢ ENNReal.ofReal (∫ (x : E), (sq3 (l x) + 1 / (↑n + 1))⁻¹ * f x ^ 2) ≤ …
      exact ENNReal.ofReal_le_ofReal b
  refine ⟨_, ⟨⟨m.aestronglyMeasurable, (hasFiniteIntegral_iff_ofReal nn).2 (this.trans_lt ENNReal.ofReal_lt_top)⟩, rfl⟩, ?_⟩
  --> ⊢ ∫ (x : E), (sq3 (l x))⁻¹ * f x ^ 2 ≤ 4 * ∑ k, ∫ (x : E), DD (v k) f x ^ 2
  rw [integral_eq_lintegral_of_nonneg_ae nn m.aestronglyMeasurable]
  --> ⊢ (∫⁻ (a : E), ENNReal.ofReal ((sq3 (l a))⁻¹ * f a ^ 2)).toReal ≤ 4 * ∑ k, ∫ (x : E), DD (v k) f x ^ 2
  exact ENNReal.toReal_le_of_le_ofReal (by positivity) this
def Maj (U : X → ℝ) : Prop := Bd U ∧ ∀ x, (rr x)⁻¹ ≤ U x + 1e-6 * (sq3 x)⁻¹
lemma coul {U} (hU : Maj U) (h : N1 f) (l : E → X) (hl : Differentiable ℝ l) (v : Fin 3 → E)
    (hv : ∀ k x (t : ℝ), l (x + t • v k) = l x + t • Pi.single k 1) :
    ∃ a, HI (fun x => (rr (l x))⁻¹ * f x ^ 2) a ∧ a ≤ (∫ x, U (l x) * f x ^ 2) + 4e-6 * ∑ k, ∫ x, DD (v k) f x ^ 2 := by
  have lc := hl.continuous
  --> lc : Continuous l
  have fc := h.df.continuous
  --> fc : Continuous f
  obtain ⟨a, b, c⟩ := hardy h l hl v hv
  --> a : ℝ;  b : HI (fun x => (sq3 (l x))⁻¹ * f x ^ 2) a;  c : a ≤ 4 * ∑ k, ∫ (x : E), DD (v k) f x ^ 2
  have I := ((hU.1.comp lc.measurable).dec h.d.sq).hi.add (b.c 1e-6)
  --> I : HI (fun x => U (l x) * f x ^ 2 + 1e-6 * ((sq3 (l x))⁻¹ * f x ^ 2)) ((∫ (x : E), U (l x) * f x ^ 2) + 1e-6 * a)
  have e (x) := mul_le_mul_of_nonneg_right (hU.2 (l x)) (sq_nonneg (f x))
  --> e : ∀ (x : E), (rr (l x))⁻¹ * f x ^ 2 ≤ (U (l x) + 1e-6 * (sq3 (l x))⁻¹) * f x ^ 2
  have J : HI (fun x => (rr (l x))⁻¹ * f x ^ 2) _ := ⟨I.i.mono' (Measurable.aestronglyMeasurable (by fun_prop)) (ae_of_all _ fun x => by
    --> x : E  ⊢ ‖(rr (l x))⁻¹ * f x ^ 2‖ ≤ U (l x) * f x ^ 2 + 1e-6 * ((sq3 (l x))⁻¹ * f x ^ 2)
    have := rr_nn (l x); rw [Real.norm_of_nonneg (by positivity)]; linarith [e x]), rfl⟩
  --> J : HI (fun x => (rr (l x))⁻¹ * f x ^ 2) (∫ (x : E), (rr (l x))⁻¹ * f x ^ 2)
  exact ⟨_, J, by linarith [J.le I fun x => by linarith [e x]]⟩
end
def ee (k : Fin 3) : X := Pi.single k 1
lemma rr_ne {x : X} {k} (h : x k ≠ 0) : rr x ≠ 0 := ((abs_pos.2 h).trans_le (le_rr x k)).ne'
lemma ae_co (k) : ∀ᵐ x : X, x k ≠ 0 := Measure.ae_eval_ne _ k 0
lemma ae_rr : ∀ᵐ x : X, rr x ≠ 0 := (ae_co 0).mono fun _ => rr_ne
lemma slice {Y : Type} [MeasureSpace Y] [SigmaFinite (volume : Measure Y)] {n} (i : Fin (n+1)) {F : (Fin (n+1) → Y) → ℝ} {w : Y → ℝ} (hF : Integrable F) (hw : Integrable w) :
    HI (fun x : Fin (n+1) → Y => w (x i) * ∫ y, F (update x i y)) ((∫ y, w y) * ∫ x, F x) := by
  let e := (MeasurableEquiv.piFinSuccAbove (fun _ => Y) i).symm
  have m : MeasurePreserving e := (volume_preserving_piFinSuccAbove (fun _ => Y) i).symm
  have I : Integrable (fun p => F (e p)) (volume.prod volume) := (m.integrable_comp_emb e.measurableEmbedding).2 hF
  have q (p) : w (e p i) * ∫ y, F (update (e p) i y) = w p.1 * ∫ y, F (e (y, p.2)) := by
    simp [e, MeasurableEquiv.piFinSuccAbove, Fin.insertNthEquiv]
  constructor
  --> ⊢ Integrable (fun x => w (x i) * ∫ (y : Y), F (update x i y)) volume
  · rw [← m.integrable_comp_emb e.measurableEmbedding]; simp only [comp_def, q]
    --> ⊢ Integrable (fun x => w x.1 * ∫ (y : Y), F (e (y, x.2))) volume
    exact hw.mul_prod I.integral_prod_right
  --> ⊢ ∫ (x : Fin (n + 1) → Y), … = (∫ (y : Y), w y) * ∫ (x : Fin (n + 1) → Y), F x
  · rw [← m.integral_comp', ← m.integral_comp' F]; simp only [q]
    --> ⊢ ∫ (x : Y × (Fin n → Y)), w x.1 * ∫ (y : Y), F (e (y, x.2)) ∂volume = (∫ (y : Y), w y) * ∫ (x : Y × (Fin n → Y)), F (e x) ∂volume
    rw [Measure.volume_eq_prod, integral_prod_symm _ I]
    --> ⊢ ∫ (x : Y × (Fin n → Y)), w x.1 * ∫ (y : Y), F (e (y, x.2)) ∂volume.prod volume = (∫ (y : Y), w y) * ∫ (y : Fin n → Y) (x : Y), F (e (x, y))
    exact integral_prod_mul w (fun z => ∫ y, F (e (y, z)))
end

end SA
section SH
open MeasureTheory Finset Function
noncomputable section
namespace Hy
lemma abstr {H W : Type} [NormedAddCommGroup H] [InnerProductSpace ℝ H] [AddCommGroup W] [Module ℝ W]
    (J : W →ₗ[ℝ] H) (B : W →ₗ[ℝ] W →ₗ[ℝ] ℝ) (Bs : ∀ u v, B u v = B v u) (Bp : ∀ u, 0 ≤ B u u)
    (V : ℕ → Submodule ℝ W) (fd : ∀ n, FiniteDimensional ℝ (V n)) (mo : Monotone V) (l : ℕ → ℝ) (ml : Monotone l)
    (tr : ∀ n, ∀ v ∈ V (n+1), ∃ w ∈ V n, ∀ u, B v u = l n * inner ℝ (J v) (J u) + inner ℝ (J w) (J u))
    (u : W) (de : J u ∈ (⨆ n, (V n).map J).topologicalClosure) (n) (lp : 0 ≤ l n) (o : ∀ v ∈ V n, inner ℝ (J v) (J u) = 0) :
    l n * ‖J u‖ ^ 2 ≤ B u u := by
  have key (k) : ∃ w, u - w ∈ V (n+k) ∧ (∀ v ∈ V (n+k), inner ℝ (J v) (J w) = 0) ∧ l n * (‖J u‖^2 - ‖J w‖^2) + B w w ≤ B u u := by
    induction k with
    --> ⊢ ∃ w, u - w ∈ V (n + 0) ∧ (∀ v ∈ V (n + 0), inner ℝ (J v) (J w) = 0) ∧ …
    | zero => exact ⟨u, by simp, o, by simp⟩
    | succ k ih =>
      --> ih : ∃ w, u - w ∈ V (n + k) ∧ (∀ v ∈ V (n + k), inner ℝ (J v) (J w) = 0) ∧ l n * (‖J u‖ ^ 2 - ‖J w‖ ^ 2) + (B w) w ≤ (B u) u
      --> ⊢ ∃ w, u - w ∈ V (n + (k + 1)) ∧ (∀ v ∈ V (n + (k + 1)), inner ℝ (J v) (J w) = 0) ∧ …
      obtain ⟨w, a, b, c⟩ := ih
      --> w : W;  a : u - w ∈ V (n + k);  b : ∀ v ∈ V (n + k), inner ℝ (J v) (J w) = 0
      --> c : l n * (‖J u‖ ^ 2 - ‖J w‖ ^ 2) + (B w) w ≤ (B u) u
      obtain ⟨_, ⟨d, hd, rfl⟩, z, hz, e⟩ := ((V (n+k+1)).map J).exists_add_mem_mem_orthogonal (J w)
      --> d : W;  hd : d ∈ ↑(V (n + k + 1));  z : H;  hz : z ∈ (Submodule.map J (V (n + k + 1)))ᗮ
      --> e : J w = J d + z
      obtain ⟨y, rfl⟩ : ∃ y, w = d + y := ⟨w - d, by abel⟩
      obtain rfl : J y = z := by simpa using e
      have oy (v) (h : v ∈ V (n+k+1)) : inner ℝ (J v) (J y) = 0 := hz _ ⟨v, h, rfl⟩
      have up := mo (Nat.le_succ (n+k))
      --> up : V (n + k) ≤ V (n + k).succ
      refine ⟨y, by rw [show u - y = u - (d + y) + d by abel]; exact add_mem (up a) hd, oy, ?_⟩
      --> ⊢ l n * (‖J u‖ ^ 2 - ‖J y‖ ^ 2) + (B y) y ≤ (B u) u
      obtain ⟨t, ht, q⟩ := tr _ d hd
      --> t : W;  ht : t ∈ V (n + k)
      --> q : ∀ (u : W), (B d) u = l (n + k) * inner ℝ (J d) (J u) + inner ℝ (J t) (J u)
      have := b t ht
      --> this : inner ℝ (J t) (J (d + y)) = 0
      simp only [map_add, inner_add_right, oy t (up ht), add_zero] at this
      --> this : inner ℝ (J t) (J d) = 0
      simp only [map_add, LinearMap.add_apply, Bs y d, q, norm_add_sq_real, oy d hd, oy t (up ht), this, real_inner_self_eq_norm_sq] at c
      --> c : l n * (‖J u‖ ^ 2 - (‖J d‖ ^ 2 + 2 * 0 + ‖J y‖ ^ 2)) + (l (n + k) * ‖J d‖ ^ 2 + 0 + (l (n + k) * 0 + 0) + (l (n + k) * 0 + 0 + (B y) y)) ≤ (B u) u
      nlinarith [mul_le_mul_of_nonneg_right (ml (Nat.le_add_right n k)) (sq_nonneg ‖J d‖)]
  have : J u ∈ {z | l n * (‖J u‖^2 - ‖J u - z‖^2) ≤ B u u} := by
    refine closure_minimal (fun z hz => ?_) (isClosed_le (by fun_prop) (by fun_prop)) de
    --> z : H;  hz : z ∈ ↑(⨆ n, Submodule.map J (V n)).toAddSubmonoid
    --> ⊢ z ∈ {b | l n * (‖J u‖ ^ 2 - ‖J u - b‖ ^ 2) ≤ (B u) u}
    obtain ⟨k, v, hv, rfl⟩ := (Submodule.mem_iSup_of_directed _ (Monotone.directed_le fun a b h => Submodule.map_mono (mo h))).1 hz
    --> k : ℕ;  v : W;  hv : v ∈ ↑(V k);  hz : J v ∈ ↑(⨆ n, Submodule.map J (V n)).toAddSubmonoid
    --> ⊢ J v ∈ {b | l n * (‖J u‖ ^ 2 - ‖J u - b‖ ^ 2) ≤ (B u) u}
    obtain ⟨w, a, b, c⟩ := key k
    --> w : W;  a : u - w ∈ V (n + k);  b : ∀ v ∈ V (n + k), inner ℝ (J v) (J w) = 0
    --> c : l n * (‖J u‖ ^ 2 - ‖J w‖ ^ 2) + (B w) w ≤ (B u) u
    have e : J u - J v = J (u - w - v) + J w := by simp; /-> ⊢ J u - J v = J u - J w - J v + J w -/ abel
    rw [Set.mem_setOf, e, norm_add_sq_real, b _ (sub_mem a (mo (Nat.le_add_left k n) hv))]
    --> ⊢ l n * (‖J u‖ ^ 2 - (‖J (u - w - v)‖ ^ 2 + 2 * 0 + ‖J w‖ ^ 2)) ≤ (B u) u
    nlinarith [Bp w, mul_nonneg lp (sq_nonneg ‖J (u - w - v)‖)]
  simpa using this
lemma nle (x : X) : ‖x‖ ≤ rr x := (pi_norm_le_iff_of_nonneg (rr_nn x)).2 (le_rr x)
open ProbabilityTheory in
lemma moments {g : X → ℝ} (hg : Integrable g) {c : ℝ} (hc : 0 < c) (h : Integrable fun x => Real.exp (c * rr x) * g x)
    (z : ∀ (L : X →L[ℝ] ℝ) (n : ℕ), ∫ x, L x ^ n * g x = 0) : g =ᵐ[volume] 0 := by
  let μ (g : X → ℝ) := volume.withDensity fun x => ENNReal.ofReal (g x)
  have : IsFiniteMeasure (μ g) := isFiniteMeasure_withDensity_ofReal hg.2
  have : IsFiniteMeasure (μ (-g)) := isFiniteMeasure_withDensity_ofReal hg.neg.2
  have E : μ g = μ (-g) := by
    refine Measure.ext_of_charFunDual (funext fun L => ?_)
    --> L : StrongDual ℝ X  ⊢ charFunDual (μ g) L = charFunDual (μ (-g)) L
    obtain ⟨d, dp, dl⟩ := exists_pos_mul_lt hc ‖L‖
    --> d : ℝ;  dp : 0 < d;  dl : ‖L‖ * d < c
    let S := Complex.re ⁻¹' Set.Ioo (-d) d
    have key (g : X → ℝ) (hg : Integrable g) (h : Integrable fun x => Real.exp (c * rr x) * g x) :
        AnalyticOnNhd ℂ (complexMGF L (μ g)) S ∧ ∀ n : ℕ, ∃ a, HI (fun x => max (g x) 0 * L x ^ n) a ∧ iteratedDeriv n (complexMGF L (μ g)) 0 = a := by
      have m := hg.1.aemeasurable.ennreal_ofReal
      --> m : AEMeasurable (fun x => ENNReal.ofReal (g x)) ℙ
      have ft : ∀ᵐ x, ENNReal.ofReal (g x) < ⊤ := by simp
      have s : Set.Ioo (-d) d ⊆ interior (integrableExpSet L (μ g)) := by
        refine interior_maximal (fun t ht => (integrable_withDensity_iff_integrable_smul₀' m ft).2 ?_) isOpen_Ioo
        --> t : ℝ;  ht : t ∈ Set.Ioo (-d) d
        --> ⊢ Integrable (fun x => (ENNReal.ofReal (g x)).toReal • Real.exp (t * L x)) ℙ
        refine h.mono (m.ennreal_toReal.aestronglyMeasurable.smul (Continuous.aestronglyMeasurable (by fun_prop))) (ae_of_all _ fun x => ?_)
        --> x : X  ⊢ ‖(ENNReal.ofReal (g x)).toReal • Real.exp (t * L x)‖ ≤ ‖Real.exp (c * rr x) * g x‖
        simp only [smul_eq_mul, norm_mul, Real.norm_eq_abs, Real.abs_exp, ENNReal.toReal_ofReal']
        --> ⊢ |max (g x) 0| * Real.exp (t * L x) ≤ Real.exp (c * rr x) * |g x|
        rw [mul_comm]; refine mul_le_mul (Real.exp_le_exp.2 ?_) (by grind) (abs_nonneg _) (Real.exp_nonneg _)
        --> ⊢ t * L x ≤ c * rr x
        calc t * L x ≤ |t| * ‖L x‖ := (le_abs_self _).trans (abs_mul _ _).le
          _ ≤ d * (‖L‖ * rr x) := mul_le_mul (abs_lt.2 ht).le (L.le_opNorm_of_le (nle x)) (norm_nonneg _) dp.le
          _ ≤ _ := by nlinarith [rr_nn x]
      have s0 : (0:ℝ) ∈ _ := s ⟨by linarith, dp⟩
      --> s0 : 0 ∈ interior (integrableExpSet (⇑L) (μ g))
      refine ⟨analyticOnNhd_complexMGF.mono fun z hz => s hz, fun n => ⟨∫ x, L x ^ n ∂μ g, ⟨?_, ?_⟩, ?_⟩⟩
      --> n : ℕ  ⊢ Integrable (fun x => max (g x) 0 * L x ^ n) ℙ
      · exact (integrable_withDensity_iff_integrable_smul₀' m ft).1 (integrable_pow_of_mem_interior_integrableExpSet s0 n)
      --> n : ℕ  ⊢ ∫ (x : X), max (g x) 0 * L x ^ n = ∫ (x : X), L x ^ n ∂μ g
      · exact (integral_withDensity_eq_integral_toReal_smul₀ m ft (fun x => L x ^ n)).symm
      --> n : ℕ  ⊢ iteratedDeriv n (complexMGF (⇑L) (μ g)) 0 = ↑(∫ (x : X), L x ^ n ∂μ g)
      · rw [iteratedDeriv_complexMGF (z := 0) s0, ← integral_complex_ofReal]; /-> ⊢ ∫ (x : X), (fun ω => ↑(L ω) ^ n * Complex.exp (0 * ↑(L ω))) x ∂μ g = ∫ (x : X), ↑(L x ^ n) ∂μ g -/ simp
    obtain ⟨a, b⟩ := key g hg h
    --> a : AnalyticOnNhd ℂ (complexMGF (⇑L) (μ g)) S
    --> b : ∀ (n : ℕ), ∃ a, HI (fun x => max (g x) 0 * L x ^ n) a ∧ iteratedDeriv n (complexMGF (⇑L) (μ g)) 0 = ↑a
    obtain ⟨a', b'⟩ := key (-g) hg.neg (by simpa using h)
    --> a' : AnalyticOnNhd ℂ (complexMGF (⇑L) (μ (-g))) S
    --> b' : ∀ (n : ℕ), ∃ a, HI (fun x => max ((-g) x) 0 * L x ^ n) a ∧ iteratedDeriv n (complexMGF (⇑L) (μ (-g))) 0 = ↑a
    have s0 : (0:ℂ) ∈ S := by simp [S, dp]
    have e (n) : iteratedDeriv n (complexMGF L (μ g)) 0 = iteratedDeriv n (complexMGF L (μ (-g))) 0 := by
      obtain ⟨u, p, q⟩ := b n; obtain ⟨v, p', q'⟩ := b' n
      --> u : ℝ;  p : HI (fun x => max (g x) 0 * L x ^ n) u;  q : iteratedDeriv n (complexMGF (⇑L) (μ g)) 0 = ↑u
      --> v : ℝ;  p' : HI (fun x => max ((-g) x) 0 * L x ^ n) v
      --> q' : iteratedDeriv n (complexMGF (⇑L) (μ (-g))) 0 = ↑v
      have := ((p.add (p'.c (-1))).cg (g := fun x => L x ^ n * g x) (fun x => by
        --> x : X  ⊢ max (g x) 0 * L x ^ n + -1 * (max ((-g) x) 0 * L x ^ n) = L x ^ n * g x
        simp only [Pi.neg_apply]; linear_combination L x ^ n * max_zero_sub_max_neg_zero_eq_self (g x)) rfl).e
      --> this : ∫ (x : X), L x ^ n * g x = u + -1 * v
      rw [q, q']; congr 1; /-> ⊢ u = v -/ linarith [z L n]
    have p := (a 0 s0).hasFPowerSeriesAt
    --> p : HasFPowerSeriesAt (complexMGF (⇑L) (μ g)) (FormalMultilinearSeries.ofScalars ℂ fun n => iteratedDeriv n (complexMGF (⇑L) (μ g)) 0 / ↑n.factorial) 0
    simp only [e] at p
    --> p : HasFPowerSeriesAt (complexMGF (⇑L) (μ g)) (FormalMultilinearSeries.ofScalars ℂ fun n => iteratedDeriv n (complexMGF (⇑L) (μ (-g))) 0 / ↑n.factorial) 0
    have p := p.sub (a' 0 s0).hasFPowerSeriesAt
    --> p : HasFPowerSeriesAt (complexMGF (⇑L) (μ g) - complexMGF (⇑L) (μ (-g))) (… - FormalMultilinearSeries.ofScalars ℂ fun n => iteratedDeriv n (complexMGF (⇑L) (μ (-g))) 0 / ↑n.factorial) 0
    rw [sub_self] at p
    --> p : HasFPowerSeriesAt (complexMGF (⇑L) (μ g) - complexMGF (⇑L) (μ (-g))) 0 0
    have := a.eqOn_of_preconnected_of_eventuallyEq a' ((convex_Ioo (-d) d).linear_preimage Complex.reLm).isPreconnected s0 (p.eventually_eq_zero.mono fun x h => sub_eq_zero.1 h) (show Complex.I ∈ S by simp [S, dp])
    --> this : complexMGF (⇑L) (μ g) Complex.I = complexMGF (⇑L) (μ (-g)) Complex.I
    simpa only [complexMGF, charFunDual_apply, mul_comm] using this
  filter_upwards [(withDensity_eq_iff_of_sigmaFinite hg.1.aemeasurable.ennreal_ofReal hg.neg.1.aemeasurable.ennreal_ofReal).1 E] with x h
  --> x : X;  h : ENNReal.ofReal (g x) = ENNReal.ofReal ((-g) x)  ⊢ g x = 0 x
  have := congrArg ENNReal.toReal h
  --> this : (ENNReal.ofReal (g x)).toReal = (ENNReal.ofReal ((-g) x)).toReal
  simp only [ENNReal.toReal_ofReal', Pi.neg_apply, Pi.zero_apply] at this ⊢; /-> this : max (g x) 0 = max (-g x) 0  ⊢ g x = 0 -/ grind
abbrev I := Fin 3 → ℕ
def dg (a : I) := a 0 + a 1 + a 2
def up (a : I) (k : Fin 3) : I := update a k (a k + 1)
def dn (a : I) (k : Fin 3) : I := update a k (a k - 1)
@[simp] lemma dg_up (a k) : dg (up a k) = dg a + 1 := by fin_cases k <;> simp [dg, up] <;> omega
lemma dg_dn (a k) : dg (dn a k) + min (a k) 1 = dg a := by fin_cases k <;> simp [dg, dn] <;> omega
def m (c : ℝ) (a : I) (j : ℤ) (x : X) : ℝ := (∏ k, x k ^ a k) * (rr x ^ j * Real.exp (-c * rr x))
@[fun_prop] lemma mm (c a j) : Measurable (m c a j) := by unfold m; /-> ⊢ Measurable fun x => (∏ k, x k ^ a k) * (rr x ^ j * Real.exp (-c * rr x)) -/ fun_prop
lemma m_up (c a j k x) : m c (up a k) j x = x k * m c a j x := by fin_cases k <;> simp [m, up, Fin.prod_univ_three] <;> ring
lemma m_s (c a j) {x} (h : rr x ≠ 0) : m c a (j-1) x = m c a j x / rr x := by simp only [m, zpow_sub_one₀ h]; /-> ⊢ (∏ k, x k ^ a k) * (rr x ^ j * (rr x)⁻¹ * Real.exp (-c * rr x)) = (∏ k, x k ^ a k) * (rr x ^ j * Real.exp (-c * rr x)) / rr x -/ ring
lemma m_a (c a j) {x} (h : rr x ≠ 0) : m c a (j+1) x = m c a j x * rr x := by simp only [m, zpow_add_one₀ h]; /-> ⊢ (∏ k, x k ^ a k) * (rr x ^ j * rr x * Real.exp (-c * rr x)) = (∏ k, x k ^ a k) * (rr x ^ j * Real.exp (-c * rr x)) * rr x -/ ring
lemma m_le (c a j x) : |m c a j x| ≤ rr x ^ dg a * (rr x ^ j * Real.exp (-c * rr x)) := by
  have := rr_nn x
  --> this : 0 ≤ rr x
  simp only [m, dg, pow_add, Fin.prod_univ_three, abs_mul, abs_pow, abs_zpow, Real.abs_exp, abs_of_nonneg this]
  --> ⊢ |x 0| ^ a 0 * |x 1| ^ a 1 * |x 2| ^ a 2 * (rr x ^ j * Real.exp (-c * rr x)) ≤ rr x ^ a 0 * rr x ^ a 1 * rr x ^ a 2 * (rr x ^ j * Real.exp (-c * rr x))
  gcongr <;> exact le_rr _ _
lemma m_i {c} (hc : 0 < c) (a j) (h : -2 ≤ (dg a : ℤ) + j) : Integrable (m c a j) := by
  obtain ⟨n, hn⟩ : ∃ n : ℕ, (n:ℤ) = (2:ℕ) + dg a + j := ⟨(2 + dg a + j).toNat, by omega⟩
  refine Integrable.mono' ?_ (mm ..).aestronglyMeasurable (ae_of_all _ (m_le c a j))
  --> ⊢ Integrable (fun a_1 => rr a_1 ^ dg a * (rr a_1 ^ j * Real.exp (-c * rr a_1))) volume
  have := (integrable_fun_norm_addHaar (volume : Measure Space) (f := fun r => r ^ dg a * (r ^ j * Real.exp (-c * r)))).2 (by
    --> ⊢ IntegrableOn (fun y => y ^ (Module.finrank ℝ Space - 1) • (y ^ dg a * (y ^ j * Real.exp (-c * y)))) (Set.Ioi 0) volume
    refine (integrableOn_rpow_mul_exp_neg_mul_rpow (s := n) (p := 1) (by linarith [n.cast_nonneg (α := ℝ)]) one_pos hc).congr_fun (fun r hr => ?_) measurableSet_Ioi
    --> r : ℝ;  hr : r ∈ Set.Ioi 0
    --> ⊢ (fun x => x ^ ↑n * Real.exp (-c * x ^ 1)) r = r ^ (Module.finrank ℝ Space - 1) • (r ^ dg a * (r ^ j * Real.exp (-c * r)))
    have : r ≠ 0 := ne_of_gt hr
    simp only [Real.rpow_natCast]; rw [← zpow_natCast, hn, zpow_add₀ this, zpow_add₀ this]; /-> ⊢ r ^ ↑2 * r ^ ↑(dg a) * r ^ j * Real.exp (-c * r ^ 1) = … -/ simp [mul_assoc, zpow_ofNat])
  --> this : Integrable (fun x => ‖x‖ ^ dg a * (‖x‖ ^ j * Real.exp (-c * ‖x‖))) volume
  simpa [comp_def, EuclideanSpace.norm_eq, rr, sq3] using (PiLp.volume_preserving_toLp (Fin 3)).integrable_comp_of_integrable this
lemma m_2 {c} (hc : 0 < c) (a j) (h : -1 ≤ (dg a : ℤ) + j) : MemLp (m c a j) 2 := by
  refine (memLp_two_iff_integrable_sq (mm ..).aestronglyMeasurable).2 ((m_i (add_pos hc hc) (a+a) (j+j) (by simp [dg] at *; omega)).congr (ae_rr.mono fun x h => ?_))
  --> x : X;  h : rr x ≠ 0  ⊢ m (c + c) (a + a) (j + j) x = (fun x => m c a j x ^ 2) x
  simp only [m, Pi.add_apply, pow_add, prod_mul_distrib, zpow_add₀ h, neg_add, add_mul, Real.exp_add]; /-> ⊢ ((∏ x_1, x x_1 ^ a x_1) * ∏ x_1, x x_1 ^ a x_1) * (rr x ^ j * rr x ^ j * (Real.exp (-c * rr x) * Real.exp (-c * rr x))) = ((∏ x_1, x x_1 ^ a x_1) * (rr x ^ j * Real.exp (-c * rr x))) ^ 2 -/ ring
abbrev M := m (3/2)
lemma m_b (a) (j : ℕ) : Bd (M a j) := ⟨mm .., (dg a + j).factorial, fun x => (m_le ..).trans (by
  --> ⊢ rr x ^ dg a * (rr x ^ ↑j * Real.exp (-(3 / 2) * rr x)) ≤ ↑(dg a + j).factorial
  have := Real.pow_div_factorial_le_exp _ (rr_nn x) (dg a + j)
  --> this : rr x ^ (dg a + j) / ↑(dg a + j).factorial ≤ Real.exp (rr x)
  rw [div_le_iff₀' (by positivity)] at this
  --> this : rr x ^ (dg a + j) ≤ ↑(dg a + j).factorial * Real.exp (rr x)
  rw [zpow_natCast, ← mul_assoc, ← pow_add, neg_mul, Real.exp_neg, mul_inv_le_iff₀ (by positivity)]
  --> ⊢ rr x ^ (dg a + j) ≤ ↑(dg a + j).factorial * Real.exp (3 / 2 * rr x)
  refine this.trans ?_; gcongr; /-> ⊢ rr x ≤ 3 / 2 * rr x -/ linarith [rr_nn x])⟩
def HD (k : Fin 3) (f g : X → ℝ) := ∀ x t, rr (update x k t) ≠ 0 → HasDerivAt (fun t => f (update x k t)) (g (update x k t)) t
def der (k : Fin 3) (F : I → ℤ → X → ℝ) (a : I) (j : ℤ) (x : X) : ℝ := a k * F (dn a k) j x + j * F (up a k) (j-1-1) x + (-(3/2)) * F (up a k) (j-1) x
lemma m_d (k a j) : HD k (M a j) (der k M a j) := by
  intro x t h
  --> x : Fin 3 → ℝ;  t : ℝ;  h : rr (update x k t) ≠ 0
  --> ⊢ HasDerivAt (fun t => M a j (update x k t)) (der k M a j (update x k t)) t
  have e (t) : sq3 (update x k t) = t ^ 2 + sq3 (update x k 0) := by fin_cases k <;> simp [sq3, Fin.sum_univ_three] <;> ring
  have s : HasDerivAt (fun t => sq3 (update x k t)) (2 * t) t := by rw [funext e]; /-> ⊢ HasDerivAt (fun x_1 => x_1 ^ 2 + sq3 (update x k 0)) (2 * t) t -/ simpa using hasDerivAt_pow 2 t
  have r : HasDerivAt (fun t => rr (update x k t)) (2 * t / (2 * rr (update x k t))) t := s.sqrt (by rw [← rr_sq]; /-> ⊢ rr (update x k t) ^ 2 ≠ 0 -/ positivity)
  have p (t n) : ∏ i, update x k t i ^ update a k n i = t ^ n * ∏ i, update x k 1 i ^ a i := by fin_cases k <;> simp [Fin.prod_univ_three] <;> ring
  have p' (t) := p t (a k)
  --> p' : ∀ (t : ℝ), ∏ i, update x k t i ^ update a k (a k) i = t ^ a k * ∏ i, update x k 1 i ^ a i
  simp only [update_eq_self] at p'
  --> p' : ∀ (t : ℝ), ∏ x_1, update x k t x_1 ^ a x_1 = t ^ a k * ∏ i, update x k 1 i ^ a i
  generalize ∏ i, update x k 1 i ^ a i = C at p p'
  --> C : ℝ;  p : ∀ (t : ℝ) (n : ℕ), ∏ i, update x k t i ^ update a k n i = t ^ n * C
  --> p' : ∀ (t : ℝ), ∏ x_1, update x k t x_1 ^ a x_1 = t ^ a k * C
  simp only [der, M, m_up, m_s _ _ _ h]; simp only [m, dn, p, p']
  refine (((hasDerivAt_pow (a k) t).mul_const C).fun_mul (((hasDerivAt_zpow j _ (.inl h)).comp t r).fun_mul (r.const_mul (-(3/2))).exp)).congr_deriv ?_
  simp only [zpow_sub_one₀ h, update_self, comp_def]; ring
lemma m_dd (k a j) : HD k (der k M a j) (der k (der k M) a j) := fun x t h =>
  (((m_d k _ _ x t h).const_mul _).add ((m_d k _ _ x t h).const_mul _)).add ((m_d k _ _ x t h).const_mul _)
lemma der_p {p F} {d : ℤ} (h : ∀ a j, d ≤ (dg a : ℤ) + j → MemLp (F a j) p) (k a j) (e : d + 1 ≤ (dg a : ℤ) + j) : MemLp (der k F a j) p := by
  have := dg_dn a k; have := dg_up a k
  --> this✝ : dg (dn a k) + min (a k) 1 = dg a;  this : dg (up a k) = dg a + 1
  exact (((h (dn a k) j (by omega)).const_mul _).add ((h (up a k) (j-1-1) (by omega)).const_mul _)).add ((h (up a k) (j-1) (by omega)).const_mul _)
lemma m_1 (a j) (h : -2 ≤ (dg a : ℤ) + j) : MemLp (M a j) 1 := memLp_one_iff_integrable.2 (m_i (by norm_num) a j h)
lemma hd0 {k f g} (h : HD k f g) (a : Integrable f) (b : Integrable g) : ∫ x, g x = 0 := by
  let e := (MeasurableEquiv.piFinSuccAbove (fun _ => ℝ) k).symm
  have m : MeasurePreserving e := (volume_preserving_piFinSuccAbove (fun _ => ℝ) k).symm
  have I {F : X → ℝ} (h : Integrable F) : Integrable (fun p => F (e p)) (volume.prod volume) := (m.integrable_comp_emb e.measurableEmbedding).2 h
  rw [← m.integral_comp', Measure.volume_eq_prod, integral_prod_symm _ (I b)]
  --> ⊢ ∫ (y : Fin 2 → ℝ) (x : ℝ), g (e (x, y)) = 0
  apply integral_eq_zero_of_ae
  --> ⊢ (fun a => ∫ (x : ℝ), g (e (x, a))) =ᵐ[volume] 0
  filter_upwards [(I a).prod_left_ae, (I b).prod_left_ae, (Measure.ae_eval_ne _ 0 0 : ∀ᵐ x : Fin 2 → ℝ, x 0 ≠ 0)] with y a b c
  --> y : Fin 2 → ℝ;  a : Integrable (fun x => f (e (x, y))) volume
  --> b : Integrable (fun x => g (e (x, y))) volume;  c : y 0 ≠ 0  ⊢ ∫ (x : ℝ), g (e (x, y)) = 0 y
  refine integral_eq_zero_of_hasDerivAt_of_integrable (fun t => ?_) b a
  --> t : ℝ  ⊢ HasDerivAt (fun x => f (e (x, y))) (g (e (t, y))) t
  have q (t) : update (e (0, y)) k t = e (t, y) := by simp [e, MeasurableEquiv.piFinSuccAbove, Fin.insertNthEquiv]
  simpa only [q] using h (e (0, y)) t (rr_ne (k := k.succAbove 0) (by simpa [e, MeasurableEquiv.piFinSuccAbove, Fin.insertNthEquiv] using c))
lemma lap (a j) {x} (h : rr x ≠ 0) : 9/4 * M a j x - ∑ k, der k (der k M) a j x =
    (3 * (dg a + j + 1) * M a j x + (-(j * (2 * dg a + j + 1)) * M a (j-1) x + ∑ k, -((a k * dn a k k : ℕ) : ℝ) * M (dn (dn a k) k) (j+1) x)) / rr x := by
  have e (k) : der k (der k M) a j x = (a k * dn a k k : ℕ) * M (dn (dn a k) k) j x + M a j x * ((2 * a k + 1) * (j / rr x ^ 2 - 3/2 / rr x) + x k ^ 2 * (j * (j-2) / rr x ^ 4 - 3/2 * (2*j-1) / rr x ^ 3 + 9/4 / rr x ^ 2)) := by
    have p : dn (up a k) k = a := by simp [dn, up]
    have q : up a k k = a k + 1 := by simp [up]
    have r : a k * (x k * M (dn a k) j x) = a k * M a j x := by
      by_cases z : a k = 0
      --> z : a k = 0
      · simp [z]
      --> z : ¬a k = 0
      rw [M, ← m_up]; /-> ⊢ ↑(a k) * m (3 / 2) (up (dn a k) k) j x = ↑(a k) * m (3 / 2) a j x -/ simp [up, dn, Nat.sub_add_cancel (Nat.pos_of_ne_zero z)]
    simp only [der, p, q, M, m_up, m_s _ _ _ h] at r ⊢; push_cast
    --> r : ↑(a k) * (x k * m (3 / 2) (dn a k) j x) = ↑(a k) * m (3 / 2) a j x  ⊢ (long)
    linear_combination (j / rr x ^ 2 - 3/2 / rr x) * r
  have s : x 0 ^ 2 = rr x ^ 2 - x 1 ^ 2 - x 2 ^ 2 := by rw [rr_sq, sq3, Fin.sum_univ_three]; /-> ⊢ x 0 ^ 2 = x 0 ^ 2 + x 1 ^ 2 + x 2 ^ 2 - x 1 ^ 2 - x 2 ^ 2 -/ ring
  simp only [e]; simp only [Fin.sum_univ_three, s, M, m_s _ _ _ h, m_a _ _ _ h, dg]; push_cast; field_simp; ring
def wt (f : X → ℝ) (x : X) := (√(rr x))⁻¹ * f x
lemma wt_m (f g x) : wt f x * wt g x = (rr x)⁻¹ * (f x * g x) := by
  conv_rhs => rw [← Real.mul_self_sqrt (rr_nn x)]
  --> ⊢ wt f x * wt g x = (√(rr x) * √(rr x))⁻¹ * (f x * g x)
  unfold wt; /-> ⊢ (√(rr x))⁻¹ * f x * ((√(rr x))⁻¹ * g x) = (√(rr x) * √(rr x))⁻¹ * (f x * g x) -/ ring
def W : Submodule ℝ ((X → ℝ) × (Fin 3 → X → ℝ)) where
  carrier := {u | Dec u.1 ∧ MemLp (wt u.1) 2 ∧ ∀ k, MemLp (u.2 k) 2 ∧ HD k u.1 (u.2 k)}
  zero_mem' := ⟨(DS X).zero_mem, by unfold wt; simp, fun k => ⟨by simp, fun x t _ => hasDerivAt_const _ _⟩⟩
  add_mem' := fun ⟨a, b, c⟩ ⟨d, e, f⟩ => ⟨a.add d, (b.add e).ae_eq (ae_of_all _ fun x => by simp [wt, mul_add]), fun k => ⟨(c k).1.add (f k).1, fun x t h => ((c k).2 x t h).add ((f k).2 x t h)⟩⟩
  smul_mem' := fun s _ ⟨a, b, c⟩ => ⟨a.c s, (b.const_mul s).ae_eq (ae_of_all _ fun x => by simp [wt]; ring), fun k => ⟨(c k).1.const_mul s, fun x t h => ((c k).2 x t h).const_mul s⟩⟩
abbrev L2 := Lp ℝ 2 (volume : Measure X)
def J : W →ₗ[ℝ] L2 := ⟨⟨fun u => u.2.2.1.toLp _, fun u v => by rw [← MemLp.toLp_add]; /-> ⊢ MemLp.toLp (wt (↑(u + v)).1) ⋯ = MemLp.toLp (wt (↑u).1 + wt (↑v).1) ⋯ -/ exact MemLp.toLp_congr _ _ (ae_of_all _ fun x => by simp [wt, mul_add])⟩,
  fun c u => by dsimp only; rw [← MemLp.toLp_const_smul]; /-> ⊢ MemLp.toLp (wt (↑(c • u)).1) ⋯ = MemLp.toLp ((RingHom.id ℝ) c • wt (↑u).1) ⋯ -/ exact MemLp.toLp_congr _ _ (ae_of_all _ fun x => by simp [wt]; /-> x : X  ⊢ (√(rr x))⁻¹ * (c * (↑u).1 x) = c * ((√(rr x))⁻¹ * (↑u).1 x) -/ ring)⟩
def J0 : W →ₗ[ℝ] L2 := ⟨⟨fun u => u.2.1.l2.toLp _, fun _ _ => rfl⟩, fun _ _ => rfl⟩
def J1 (k : Fin 3) : W →ₗ[ℝ] L2 := ⟨⟨fun u => (u.2.2.2 k).1.toLp _, fun _ _ => rfl⟩, fun _ _ => rfl⟩
lemma hin {f g : X → ℝ} (a : MemLp f 2) (b : MemLp g 2) : HI (fun x => f x * g x) (inner ℝ (a.toLp f) (b.toLp g)) := …  -- left out, as it's much like another proof
lemma hJ (u v : W) : HI (fun x => (rr x)⁻¹ * (u.1.1 x * v.1.1 x)) (inner ℝ (J u) (J v)) := (hin u.2.2.1 v.2.2.1).cg (wt_m _ _) rfl
def B : W →ₗ[ℝ] W →ₗ[ℝ] ℝ := (9/4:ℝ) • (innerₗ L2).compl₁₂ J0 J0 + ∑ k, (innerₗ L2).compl₁₂ (J1 k) (J1 k)
lemma hB (u v : W) : HI (fun x => 9/4 * (u.1.1 x * v.1.1 x) + ∑ k, u.1.2 k x * v.1.2 k x) (B u v) :=
  (((hin u.2.1.l2 v.2.1.l2).c (9/4)).add (HI.sum univ fun k _ => hin (u.2.2.2 k).1 (v.2.2.2 k).1)).cg (fun _ => rfl) (by simp only [B, LinearMap.add_apply, LinearMap.sum_apply]; /-> ⊢ 9 / 4 * inner ℝ (MemLp.toLp (↑u).1 ⋯) (MemLp.toLp (↑v).1 ⋯) + ∑ i, inner ℝ (MemLp.toLp ((↑u).2 i) ⋯) (MemLp.toLp ((↑v).2 i) ⋯) = (((9 / 4) • (innerₗ ↥L2).compl₁₂ J0 J0) u) v + ∑ d, (((innerₗ ↥L2).compl₁₂ (J1 d) (J1 d)) u) v -/ rfl)
lemma wt2 {f} (h : Measurable f) (i : Integrable fun x => (rr x)⁻¹ * f x ^ 2) : MemLp (wt f) 2 :=
  (memLp_two_iff_integrable_sq (Measurable.aestronglyMeasurable (by unfold wt; fun_prop))).2 (by simpa only [pow_two, wt_m] using i)
lemma m_w {c} (hc : 0 < c) (a) (j : ℕ) : MemLp (wt (m c a j)) 2 := wt2 (mm ..) ((hin (m_2 hc a j (by omega)) (m_2 hc a (j-1) (by omega))).i.congr (ae_rr.mono fun x h => by simp only [m_s _ _ _ h]; /-> ⊢ m c a (↑j) x * (m c a (↑j) x / rr x) = (rr x)⁻¹ * m c a (↑j) x ^ 2 -/ ring))
def E (a : I) (j : ℕ) : W := ⟨(M a j, fun k => der k M a j), ⟨m_b a j, m_i (by norm_num) a j (by omega)⟩, m_w (by norm_num) a j, fun k => ⟨der_p (m_2 (by norm_num)) k a j (by omega), m_d k a j⟩⟩
lemma E1 (a j) : (E a j).1.1 = M a j := rfl
lemma tri (a j u) : B (E a j) u = 3 * (dg a + j + 1) * inner ℝ (J (E a j)) (J u) + inner ℝ (J ((-(j * (2 * dg a + j + 1)) : ℝ) • E a (j-1) + ∑ k, (-((a k * dn a k k : ℕ) : ℝ)) • E (dn (dn a k) k) (j+1))) (J u) := by
  have z (k) : HI (fun x => der k (der k M) a j x * u.1.1 x + der k M a j x * u.1.2 k x) 0 := by
    have i := (u.2.1.b.int' (memLp_one_iff_integrable.1 (der_p (der_p m_1 k) k a j (by omega)))).add (hin ((E a j).2.2.2 k).1 (u.2.2.2 k).1).i
    --> i : Integrable ((fun x => der k (der k M) a (↑j) x * (↑u).1 x) + fun x => (↑(E a j)).2 k x * (↑u).2 k x) volume
    exact ⟨i, hd0 (k := k) (f := fun x => der k M a j x * u.1.1 x) (fun x t h => (m_dd k a j x t h).mul ((u.2.2.2 k).2 x t h)) (u.2.1.b.int' (memLp_one_iff_integrable.1 (der_p m_1 k a j (by omega)))) i⟩
  have p := ((hB (E a j) u).add ((HI.sum univ fun k _ => z k).c (-1))).e
  --> p : ∫ (x : X), 9 / 4 * ((↑(E a j)).1 x * (↑u).1 x) + ∑ k, (↑(E a j)).2 k x * (↑u).2 k x + -1 * ∑ i, (der i (der i M) a (↑j) x * (↑u).1 x + der i M a (↑j) x * (↑u).2 i x) = (B (E a j)) u + -1 * ∑ i, 0
  simp only [sum_const_zero, mul_zero, add_zero] at p
  --> p : … = (B (E a j)) u
  rw [← p, ← (((hJ _ u).c _).add (hJ _ u)).e]
  --> ⊢ ∫ (x : X), 9 / 4 * ((↑(E a j)).1 x * (↑u).1 x) + ∑ k, (↑(E a j)).2 k x * (↑u).2 k x + -1 * ∑ i, (der i (der i M) a (↑j) x * (↑u).1 x + der i M a (↑j) x * (↑u).2 i x) = ∫ (x : X), 3 * (↑(dg a) + ↑j + 1) * ((rr x)⁻¹ * ((↑(E a j)).1 x * (↑u).1 x)) + (rr x)⁻¹ * ((↑…).1 x * (↑u).1 x)
  refine integral_congr_ae (ae_rr.mono fun x h => ?_)
  --> x : X;  h : rr x ≠ 0  ⊢ (fun x => …) x = (fun x => …) x
  have l := lap a j h
  --> l : 9 / 4 * M a (↑j) x - ∑ k, der k (der k M) a (↑j) x = (3 * (↑(dg a) + ↑↑j + 1) * M a (↑j) x + (-(↑↑j * (2 * ↑(dg a) + ↑↑j + 1)) * M a (↑j - 1) x + ∑ k, -↑(a k * dn a k k) * M (dn (dn a k) k) (↑j + 1) x)) / rr x
  have q : j * M a ((j - 1 : ℕ) : ℤ) x = j * M a (j - 1) x := by cases j <;> simp
  simp only [Fin.sum_univ_three, Submodule.coe_add, Submodule.coe_smul, Prod.fst_add, Prod.smul_fst, Pi.add_apply, Pi.smul_apply, smul_eq_mul, E] at l ⊢
  --> l : 9 / 4 * M a (↑j) x - (der 0 (der 0 M) a (↑j) x + der 1 (der 1 M) a (↑j) x + der 2 (der 2 M) a (↑j) x) = (… + (… + (-↑(a 0 * dn a 0 0) * M (dn (dn a 0) 0) (↑j + 1) x + -↑(a 1 * dn a 1 1) * M (dn (dn a 1) 1) (↑j + 1) x + -↑(a 2 * dn a 2 2) * M (dn (dn a 2) 2) (↑j + 1) x))) / rr x
  --> ⊢ (long)
  push_cast at l ⊢
  --> l : … = (3 * (↑(dg a) + ↑j + 1) * M a (↑j) x + (-(↑j * (2 * ↑(dg a) + ↑j + 1)) * M a (↑j - 1) x + (-(↑(a 0) * ↑(dn a 0 0)) * M (dn (dn a 0) 0) (↑j + 1) x + -(↑(a 1) * ↑(dn a 1 1)) * M (dn (dn a 1) 1) (↑j + 1) x + -(↑(a 2) * ↑(dn a 2 2)) * M (dn (dn a 2) 2) (↑j + 1) x))) / rr x
  --> ⊢ (long)
  linear_combination u.1.1 x * l + (2 * dg a + j + 1) * u.1.1 x / rr x * q
def V (n : ℕ) := Submodule.span ℝ ((fun p : I × ℕ => E p.1 p.2) '' {p | dg p.1 + p.2 < n})
lemma EV {a j n} (h : dg a + j < n) : E a j ∈ V n := Submodule.subset_span ⟨(a, j), h, rfl⟩
lemma dense : (⨆ n, (V n).map J).topologicalClosure = ⊤ := by
  rw [Submodule.topologicalClosure_eq_top_iff, Submodule.eq_bot_iff]
  --> ⊢ ∀ x ∈ (⨆ n, Submodule.map J (V n))ᗮ, x = 0
  intro f hf
  --> f : ↥L2;  hf : f ∈ (⨆ n, Submodule.map J (V n))ᗮ  ⊢ f = 0
  have z (L : X →L[ℝ] ℝ) (n : ℕ) : ∀ a, HI (fun x => L x ^ n * (wt (M a (0:ℕ)) x * f x)) 0 := by
    induction n with
    --> ⊢ ∀ (a : I), HI (fun x => L x ^ 0 * (wt (M a ↑0) x * ↑↑f x)) 0
    | zero => exact fun a => (hin (E a 0).2.2.1 (Lp.memLp f)).cg (by simp [E1]) (by rw [Lp.toLp_coeFn]; /-> a : I  ⊢ inner ℝ (MemLp.toLp (wt (↑(E a 0)).1) ⋯) f = 0 -/ exact hf _ (Submodule.mem_iSup_of_mem (dg a + 1) ⟨E a 0, EV (by omega), rfl⟩))
    | succ n ih =>
      --> ih : ∀ (a : I), HI (fun x => L x ^ n * (wt (M a ↑0) x * ↑↑f x)) 0
      --> ⊢ ∀ (a : I), HI (fun x => L x ^ (n + 1) * (wt (M a ↑0) x * ↑↑f x)) 0
      refine fun a => (HI.sum univ fun k _ => (ih (up a k)).c (L fun j => if k = j then 1 else 0)).cg (fun x => ?_) (by simp)
      --> a : I;  x : X
      --> ⊢ ∑ i, (L fun j => if i = j then 1 else 0) * (L x ^ n * (wt (M (up a i) ↑0) x * ↑↑f x)) = …
      have := L.toLinearMap.pi_apply_eq_sum_univ x
      --> this : ↑L x = ∑ i, x i • ↑L fun j => if i = j then 1 else 0
      simp only [ContinuousLinearMap.coe_coe, Fin.sum_univ_three, wt, M, m_up, smul_eq_mul] at this ⊢
      --> this : L x = ((x 0 * L fun j => if 0 = j then 1 else 0) + x 1 * L fun j => if 1 = j then 1 else 0) + x 2 * L fun j => if 2 = j then 1 else 0
      --> ⊢ (L fun j => if 0 = j then 1 else 0) * (L x ^ n * ((√(rr x))⁻¹ * (x 0 * m (3 / 2) a (↑0) x) * ↑↑f x)) + (L fun j => if 1 = j then 1 else 0) * (L x ^ n * ((√(rr x))⁻¹ * (x 1 * m (3 / 2) a (↑0) x) * ↑↑f x)) + (L fun j => if 2 = j then 1 else 0) * (L x ^ n * ((√(rr x))⁻¹ * (x 2 * m (3 / 2) a (↑0) x) * ↑↑f x)) = L x ^ (n + 1) * ((√(rr x))⁻¹ * m (3 / 2) a (↑0) x * ↑↑f x)
      rw [pow_succ]; generalize L x ^ n = y; rw [this]; /-> y : ℝ  ⊢ (L fun j => if 0 = j then 1 else 0) * (y * …) + (L fun j => if 1 = j then 1 else 0) * (y * …) + (L fun j => if 2 = j then 1 else 0) * (y * …) = y * (((x 0 * L fun j => if 0 = j then 1 else 0) + x 1 * L fun j => if 1 = j then 1 else 0) + x 2 * L fun j => if 2 = j then 1 else 0) * … -/ ring
  have := moments (g := fun x => wt (M 0 (0:ℕ)) x * f x) (by simpa using (z 0 0 0).i) one_pos
    ((hin (m_w (c := 1/2) (by norm_num) 0 0) (Lp.memLp f)).cg (fun x => by
      --> x : X  ⊢ wt (m (1 / 2) 0 ↑0) x * ↑↑f x = Real.exp (1 * rr x) * (wt (M 0 ↑0) x * ↑↑f x)
      simp only [wt, M, m]; rw [show -(1/2) * rr x = 1 * rr x + -(3/2) * rr x by ring, Real.exp_add]; ring) rfl).i (fun L n => (z L n 0).e)
  --> this : (fun x => wt (M 0 ↑0) x * ↑↑f x) =ᵐ[volume] 0
  rw [Lp.eq_zero_iff_ae_eq_zero]
  --> ⊢ ↑↑f =ᵐ[volume] 0
  filter_upwards [this, ae_rr] with x a b
  --> x : X;  a : wt (M 0 ↑0) x * ↑↑f x = 0 x;  b : rr x ≠ 0  ⊢ ↑↑f x = 0 x
  simpa [wt, M, m, Real.sqrt_eq_zero (rr_nn x), b] using a
def S (n : ℕ) : Finset (ℕ × ℕ × ℕ × ℕ) := (range n ×ˢ range n ×ˢ range n ×ˢ range 2).filter fun p => p.1 + p.2.1 + p.2.2.1 + p.2.2.2 < n
theorem hyd (n : ℕ) : ∃ g : S n → X → ℝ, (∀ i, Integrable (g i)) ∧ ∀ f a, N1 f → HI (fun x => (rr x)⁻¹ * f x ^ 2) a → (∀ i, ∫ x, g i x * f x = 0) →
    3 * (n + 1) * a ≤ 9/4 * (∫ x, f x ^ 2) + ∑ k, ∫ x, DD (ee k) f x ^ 2 := by
  refine ⟨fun p => M ![p.1.1, p.1.2.1, p.1.2.2.1] (p.1.2.2.2 - 1), fun p => m_i (by norm_num) _ _ (by omega), fun f A h hA o => ?_⟩
  --> f : X → ℝ;  A : ℝ;  h : N1 f;  hA : HI (fun x => (rr x)⁻¹ * f x ^ 2) A
  --> o : ∀ (i : ↥(S n)), ∫ (x : X), (fun p => M ![(↑p).1, (↑p).2.1, (↑p).2.2.1] (↑(↑p).2.2.2 - 1)) i x * f x = 0
  --> ⊢ 3 * (↑n + 1) * A ≤ (9 / 4 * ∫ (x : X), f x ^ 2) + ∑ k, ∫ (x : X), DD (ee k) f x ^ 2
  let u : W := ⟨(f, fun k => DD (ee k) f), h.d, wt2 h.d.b.m hA.i, fun k => ⟨(h.dd _).l2, fun x t _ => (h.df _).hasFDerivAt.comp_hasDerivAt t (hasDerivAt_update x k t)⟩⟩
  have oo (j) : ∀ a, dg a + j < n → inner ℝ (J (E a j)) (J u) = 0 := by
    induction j using Nat.strong_induction_on with | _ j ih => ?_
    --> ih : ∀ m < j, ∀ (a : I), dg a + m < n → inner ℝ (J (E a m)) (J u) = 0
    intro a ha
    --> a : I;  ha : dg a + j < n
    by_cases hj : j < 2
    --> hj : j < 2
    · rw [← (hJ _ _).e, ← o ⟨(a 0, a 1, a 2, j), by simp [S, dg] at ha ⊢; /-> ha : a 0 + a 1 + a 2 + j < n  ⊢ (a 0 < n ∧ a 1 < n ∧ a 2 < n ∧ j ≤ 1) ∧ a 0 + a 1 + a 2 + j < n -/ omega⟩]
      --> ⊢ ∫ (x : X), (rr x)⁻¹ * ((↑(E a j)).1 x * (↑u).1 x) = ∫ (x : X), (fun p => M ![(↑p).1, (↑p).2.1, (↑p).2.2.1] (↑(↑p).2.2.2 - 1)) ⟨(a 0, a 1, a 2, j), ⋯⟩ x * f x
      have : ![a 0, a 1, a 2] = a := by ext i; /-> i : Fin (Nat.succ 0).succ.succ  ⊢ ![a 0, a 1, a 2] i = a i -/ fin_cases i <;> rfl
      refine integral_congr_ae (ae_rr.mono fun x h => ?_)
      --> x : X;  h : rr x ≠ 0  ⊢ (fun x => …) x = (fun x => …) x
      simp only [this, E1, M, m_s _ _ _ h, u]; /-> ⊢ (rr x)⁻¹ * (m (3 / 2) a (↑j) x * f x) = m (3 / 2) a (↑j) x / rr x * f x -/ ring
    --> hj : ¬j < 2
    obtain ⟨j, rfl⟩ : ∃ i, j = i + 1 + 1 := ⟨j - 2, by omega⟩
    --> ⊢ inner ℝ (J (E a (j + 1 + 1))) (J u) = 0
    rw [← (hJ _ _).e]
    --> ⊢ ∫ (x : X), (rr x)⁻¹ * ((↑(E a (j + 1 + 1))).1 x * (↑u).1 x) = 0
    refine ((HI.sum univ fun k _ => hJ (E (up (up a k) k) j) u).cg (fun x => ?_) (sum_eq_zero fun k _ => ih j (by omega) _ (by simp; omega))).e
    --> x : X
    --> ⊢ ∑ i, (rr x)⁻¹ * ((↑(E (up (up a i) i) j)).1 x * (↑u).1 x) = (rr x)⁻¹ * ((↑(E a (j + 1 + 1))).1 x * (↑u).1 x)
    simp only [E1, M, m_up]; simp only [m, zpow_natCast]; rw [add_assoc j, pow_add, rr_sq]; simp only [sq3, Fin.sum_univ_three]; /-> ⊢ (rr x)⁻¹ * (x 0 * (x 0 * ((∏ k, x k ^ a k) * (rr x ^ j * Real.exp (-(3 / 2) * rr x)))) * (↑u).1 x) + (rr x)⁻¹ * (x 1 * (x 1 * ((∏ k, x k ^ a k) * (rr x ^ j * Real.exp (-(3 / 2) * rr x)))) * (↑u).1 x) + (rr x)⁻¹ * (x 2 * (x 2 * ((∏ k, x k ^ a k) * (rr x ^ j * Real.exp (-(3 / 2) * rr x)))) * (↑u).1 x) = (rr x)⁻¹ * ((∏ k, x k ^ a k) * (rr x ^ j * (x 0 ^ 2 + x 1 ^ 2 + x 2 ^ 2) * Real.exp (-(3 / 2) * rr x)) * (↑u).1 x) -/ ring
  have := abstr J B (fun u v => by rw [← (hB u v).e, ← (hB v u).e]; /-> oo : ∀ (j : ℕ) (a : I), dg a + j < n → inner ℝ (J (E a j)) (J u✝) = 0;  v : ↥W  ⊢ ∫ (x : X), 9 / 4 * ((↑u).1 x * (↑v).1 x) + ∑ k, (↑u).2 k x * (↑v).2 k x = ∫ (x : X), 9 / 4 * ((↑v).1 x * (↑u).1 x) + ∑ k, (↑v).2 k x * (↑u).2 k x -/ simp only [mul_comm])
    (fun u => by rw [← (hB u u).e]; simp only [← pow_two]; positivity) V
    (fun n => FiniteDimensional.span_of_finite _ (Set.Finite.image _ (((Set.finite_Iic (fun _ => n : I)).prod (Set.finite_Iic n)).subset fun p hp => by
      --> o : ∀ (i : ↥(S n✝)), ∫ (x : X), (fun p => M ![(↑p).1, (↑p).2.1, (↑p).2.2.1] (↑(↑p).2.2.2 - 1)) i x * f x = 0
      --> oo : ∀ (j : ℕ) (a : I), dg a + j < n✝ → inner ℝ (J (E a j)) (J u) = 0;  p : (Fin 3 → ℕ) × ℕ
      --> hp : p ∈ {p | dg p.1 + p.2 < n}  ⊢ p ∈ (Set.Iic fun x => n) ×ˢ Set.Iic n
      simp [dg] at hp; /-> hp : p.1 0 + p.1 1 + p.1 2 + p.2 < n -/ exact ⟨fun k => by fin_cases k <;> simp <;> omega, by simp; /-> ⊢ p.2 ≤ n -/ omega⟩)))
    (fun a b h => Submodule.span_mono (Set.image_mono fun p hp => lt_of_lt_of_le hp h)) (fun n => 3 * (n + 1)) (fun a b h => by dsimp; /-> a b : ℕ;  h : a ≤ b  ⊢ 3 * (↑a + 1) ≤ 3 * (↑b + 1) -/ gcongr)
    (fun n v hv => by
      --> o : ∀ (i : ↥(S n✝)), ∫ (x : X), (fun p => M ![(↑p).1, (↑p).2.1, (↑p).2.2.1] (↑(↑p).2.2.2 - 1)) i x * f x = 0
      --> oo : ∀ (j : ℕ) (a : I), dg a + j < n✝ → inner ℝ (J (E a j)) (J u) = 0;  v : ↥W;  hv : v ∈ V (n + 1)
      --> ⊢ ∃ w ∈ V n, ∀ (u : ↥W), (B v) u = 3 * (↑n + 1) * inner ℝ (J v) (J u) + inner ℝ (J w) (J u)
      induction hv using Submodule.span_induction with
      --> ⊢ ∃ w ∈ V n, ∀ (u : ↥W), (B 0) u = 3 * (↑n + 1) * inner ℝ (J 0) (J u) + inner ℝ (J w) (J u)
      | zero => exact ⟨0, zero_mem _, by simp⟩
      | add x y _ _ p q =>
        --> x y : ↥W;  hx✝ : x ∈ Submodule.span ℝ ((fun p => E p.1 p.2) '' {p | dg p.1 + p.2 < n + 1})
        --> hy✝ : y ∈ Submodule.span ℝ ((fun p => E p.1 p.2) '' {p | dg p.1 + p.2 < n + 1})
        --> p : ∃ w ∈ V n, ∀ (u : ↥W), (B x) u = 3 * (↑n + 1) * inner ℝ (J x) (J u) + inner ℝ (J w) (J u)
        --> q : ∃ w ∈ V n, ∀ (u : ↥W), (B y) u = 3 * (↑n + 1) * inner ℝ (J y) (J u) + inner ℝ (J w) (J u)
        --> ⊢ ∃ w ∈ V n, ∀ (u : ↥W), (B (x + y)) u = 3 * (↑n + 1) * inner ℝ (J (x + y)) (J u) + inner ℝ (J w) (J u)
        obtain ⟨a, b, c⟩ := p; obtain ⟨d, e, f⟩ := q
        --> h : N1 f✝;  hA : HI (fun x => (rr x)⁻¹ * f✝ x ^ 2) A
        --> o : ∀ (i : ↥(S n✝)), ∫ (x : X), (fun p => M ![(↑p).1, (↑p).2.1, (↑p).2.2.1] (↑(↑p).2.2.2 - 1)) i x * f✝ x = 0
        --> a : ↥W;  b : a ∈ V n
        --> c : ∀ (u : ↥W), (B x) u = 3 * (↑n + 1) * inner ℝ (J x) (J u) + inner ℝ (J a) (J u);  d : ↥W
        --> e : d ∈ V n;  f : ∀ (u : ↥W), (B y) u = 3 * (↑n + 1) * inner ℝ (J y) (J u) + inner ℝ (J d) (J u)
        exact ⟨a + d, add_mem b e, fun u => by simp only [map_add, LinearMap.add_apply, inner_add_left, c, f]; /-> oo : ∀ (j : ℕ) (a : I), dg a + j < n✝ → inner ℝ (J (E a j)) (J u✝) = 0  ⊢ 3 * (↑n + 1) * inner ℝ (J x) (J u) + inner ℝ (J a) (J u) + (3 * (↑n + 1) * inner ℝ (J y) (J u) + inner ℝ (J d) (J u)) = 3 * (↑n + 1) * (inner ℝ (J x) (J u) + inner ℝ (J y) (J u)) + (inner ℝ (J a) (J u) + inner ℝ (J d) (J u)) -/ ring⟩
      | smul s x _ p =>
        --> s : ℝ;  x : ↥W;  hx✝ : x ∈ Submodule.span ℝ ((fun p => E p.1 p.2) '' {p | dg p.1 + p.2 < n + 1})
        --> p : ∃ w ∈ V n, ∀ (u : ↥W), (B x) u = 3 * (↑n + 1) * inner ℝ (J x) (J u) + inner ℝ (J w) (J u)
        --> ⊢ ∃ w ∈ V n, ∀ (u : ↥W), (B (s • x)) u = 3 * (↑n + 1) * inner ℝ (J (s • x)) (J u) + inner ℝ (J w) (J u)
        obtain ⟨a, b, c⟩ := p
        --> a : ↥W;  b : a ∈ V n
        --> c : ∀ (u : ↥W), (B x) u = 3 * (↑n + 1) * inner ℝ (J x) (J u) + inner ℝ (J a) (J u)
        exact ⟨s • a, Submodule.smul_mem _ _ b, fun u => by simp only [map_smul, LinearMap.smul_apply, real_inner_smul_left, c, smul_eq_mul]; /-> oo : ∀ (j : ℕ) (a : I), dg a + j < n✝ → inner ℝ (J (E a j)) (J u✝) = 0  ⊢ s * (3 * (↑n + 1) * inner ℝ (J x) (J u) + inner ℝ (J a) (J u)) = 3 * (↑n + 1) * (s * inner ℝ (J x) (J u)) + s * inner ℝ (J a) (J u) -/ ring⟩
      | mem x hx =>
        --> x : ↥W;  hx : x ∈ (fun p => E p.1 p.2) '' {p | dg p.1 + p.2 < n + 1}
        --> ⊢ ∃ w ∈ V n, ∀ (u : ↥W), (B x) u = 3 * (↑n + 1) * inner ℝ (J x) (J u) + inner ℝ (J w) (J u)
        obtain ⟨⟨a, j⟩, p, rfl⟩ := hx
        --> a : I;  j : ℕ;  p : (a, j) ∈ {p | dg p.1 + p.2 < n + 1}
        --> ⊢ ∃ w ∈ V n, ∀ (u : ↥W), (B ((fun p => E p.1 p.2) (a, j))) u = 3 * (↑n + 1) * inner ℝ (J ((fun p => E p.1 p.2) (a, j))) (J u) + inner ℝ (J w) (J u)
        change dg a + j < n + 1 at p
        refine ⟨(3 * ((dg a + j : ℕ) - n) : ℝ) • E a j + ((-(j * (2 * dg a + j + 1)) : ℝ) • E a (j-1) + ∑ k, (-((a k * dn a k k : ℕ) : ℝ)) • E (dn (dn a k) k) (j+1)), ?_, fun u => by
          --> oo : ∀ (j : ℕ) (a : I), dg a + j < n✝ → inner ℝ (J (E a j)) (J u✝) = 0
          --> ⊢ (B ((fun p => E p.1 p.2) (a, j))) u = … + inner ℝ (J ((3 * (↑(dg a + j) - ↑n)) • E a j + (-(↑j * (2 * ↑(dg a) + ↑j + 1)) • E a (j - 1) + ∑ k, -↑(a k * dn a k k) • E (dn (dn a k) k) (j + 1)))) (J u)
          rw [tri, J.map_add (_ • E a j), inner_add_left, J.map_smul, real_inner_smul_left]; push_cast; /-> ⊢ 3 * (↑(dg a) + ↑j + 1) * inner ℝ (J (E a j)) (J u) + inner ℝ (J (… + ∑ x, -(↑(a x) * ↑(dn a x x)) • E (dn (dn a x) x) (j + 1))) (J u) = 3 * (↑n + 1) * inner ℝ (J (E a j)) (J u) + (3 * (↑(dg a) + ↑j - ↑n) * inner ℝ (J (E a j)) (J u) + inner ℝ (J (-(↑j * (2 * ↑(dg a) + ↑j + 1)) • E a (j - 1) + ∑ x, -(↑(a x) * ↑(dn a x x)) • E (dn (dn a x) x) (j + 1))) (J u)) -/ ring⟩
        --> ⊢ (3 * (↑(dg a + j) - ↑n)) • E a j + (-(↑j * (2 * ↑(dg a) + ↑j + 1)) • E a (j - 1) + ∑ k, -↑(a k * dn a k k) • E (dn (dn a k) k) (j + 1)) ∈ V n
        have s (c : ℝ) (a j) (h : ¬ dg a + j < n → c = 0) : c • E a j ∈ V n := by
          by_cases z : dg a + j < n
          --> z : dg a + j < n
          · exact Submodule.smul_mem _ _ (EV z)
          --> z : ¬dg a + j < n
          · simp [h z]
        refine add_mem (s _ _ _ fun z => ?_) (add_mem (s _ _ _ fun z => ?_) (sum_mem fun k _ => s _ _ _ fun z => ?_))
        --> z : ¬dg a + j < n  ⊢ 3 * (↑(dg a + j) - ↑n) = 0
        · rw [show dg a + j = n by omega]; /-> ⊢ 3 * (↑n - ↑n) = 0 -/ simp
        --> z : ¬dg a + (j - 1) < n  ⊢ -(↑j * (2 * ↑(dg a) + ↑j + 1)) = 0
        · simp [show j = 0 by omega]
        --> k : Fin 3;  x✝ : k ∈ univ;  z : ¬dg (dn (dn a k) k) + (j + 1) < n  ⊢ -↑(a k * dn a k k) = 0
        · have := dg_dn a k; have := dg_dn (dn a k) k; simp; /-> this✝ : dg (dn a k) + min (a k) 1 = dg a;  this : dg (dn (dn a k) k) + min (dn a k k) 1 = dg (dn a k)  ⊢ a k = 0 ∨ dn a k k = 0 -/ omega)
    u (by rw [dense]; trivial) n (by positivity) (fun v hv => by
      --> v : ↥W;  hv : v ∈ V n  ⊢ inner ℝ (J v) (J u) = 0
      induction hv using Submodule.span_induction with
      --> ⊢ inner ℝ (J 0) (J u) = 0
      | zero => simp
      --> x y : ↥W;  hx✝ : x ∈ Submodule.span ℝ ((fun p => E p.1 p.2) '' {p | dg p.1 + p.2 < n})
      --> hy✝ : y ∈ Submodule.span ℝ ((fun p => E p.1 p.2) '' {p | dg p.1 + p.2 < n})
      --> p : inner ℝ (J x) (J u) = 0;  q : inner ℝ (J y) (J u) = 0  ⊢ inner ℝ (J (x + y)) (J u) = 0
      | add x y _ _ p q => simp [inner_add_left, p, q]
      --> s : ℝ;  x : ↥W;  hx✝ : x ∈ Submodule.span ℝ ((fun p => E p.1 p.2) '' {p | dg p.1 + p.2 < n})
      --> p : inner ℝ (J x) (J u) = 0  ⊢ inner ℝ (J (s • x)) (J u) = 0
      | smul s x _ p => simp [real_inner_smul_left, p]
      --> x : ↥W;  hx : x ∈ (fun p => E p.1 p.2) '' {p | dg p.1 + p.2 < n}  ⊢ inner ℝ (J x) (J u) = 0
      | mem x hx => obtain ⟨⟨a, j⟩, p, rfl⟩ := hx; /-> a : I;  j : ℕ;  p : (a, j) ∈ {p | dg p.1 + p.2 < n}  ⊢ inner ℝ (J ((fun p => E p.1 p.2) (a, j))) (J u) = 0 -/ exact oo j a p)
  --> this : 3 * (↑n + 1) * ‖J u‖ ^ 2 ≤ (B u) u
  rw [← real_inner_self_eq_norm_sq, ← (hJ u u).e, ← (hB u u).e] at this
  --> this : 3 * (↑n + 1) * ∫ (x : X), (rr x)⁻¹ * ((↑u).1 x * (↑u).1 x) ≤ ∫ (x : X), 9 / 4 * ((↑u).1 x * (↑u).1 x) + ∑ k, (↑u).2 k x * (↑u).2 k x
  rw [← hA.e, ← ((h.d.sq.hi.c (9/4)).add (HI.sum univ fun k _ => (h.dd (ee k)).sq.hi)).e]
  --> ⊢ 3 * (↑n + 1) * ∫ (x : X), (rr x)⁻¹ * f x ^ 2 ≤ ∫ (x : X), 9 / 4 * f x ^ 2 + ∑ i, DD (ee i) f x ^ 2
  simpa only [pow_two] using this
lemma S6 : (S 6).card = 91 := by decide +kernel
lemma S3 : (S 3).card = 14 := by decide +kernel
end Hy
end

end SH
section SM
open MeasureTheory Finset Function
noncomputable section
def PS (n : ℕ) (m : ℕ → ℕ → ℝ) : Prop := … (left out)
lemma PS.fin {n m} (h : PS n m) (x : Fin n → ℝ) : 0 ≤ x ⬝ᵥ Matrix.mulVec (Matrix.of fun i j : Fin n => m i j) x := by
  simpa [sum_range, dotProduct, Matrix.mulVec, mul_sum, mul_assoc] using h fun i => if h : i < n then x ⟨i, h⟩ else 0
def Fac {ι : Type} (Z : ι → ι → ℝ) := ∃ (n : ℕ) (L : Fin n → ι → ℝ), ∀ a b, Z a b = ∑ k, L k a * L k b
open MatrixOrder in
lemma PS.fac {n m} (h : PS n m) (s : ∀ i j, m i j = m j i) : Fac fun i j => if i < n ∧ j < n then m i j else 0 := by
  have : (Matrix.of fun i j : Fin n => m i j).PosSemidef := .of_dotProduct_mulVec_nonneg (by ext i j; exact s _ _) h.fin
  obtain ⟨L, e⟩ := CStarAlgebra.nonneg_iff_eq_star_mul_self.1 this.nonneg
  --> L : Matrix (Fin n) (Fin n) ℝ;  e : (Matrix.of fun i j => m ↑i ↑j) = star L * L
  refine ⟨n, fun k i => if h : i < n then L k ⟨i, h⟩ else 0, fun a b => ?_⟩
  --> a b : ℕ
  --> ⊢ (fun i j => if i < n ∧ j < n then m i j else 0) a b = ∑ k, (fun k i => if h : i < n then L k ⟨i, h⟩ else 0) k a * (fun k i => if h : i < n then L k ⟨i, h⟩ else 0) k b
  by_cases p : a < n <;> by_cases q : b < n <;> simp [p, q]
  --> p : a < n;  q : b < n  ⊢ m a b = ∑ x, L x ⟨a, ⋯⟩ * L x ⟨b, ⋯⟩
  exact congrFun₂ e ⟨a, p⟩ ⟨b, q⟩
lemma Fac.comp {ι κ : Type} {Z : ι → ι → ℝ} (h : Fac Z) (f : κ → ι) : Fac fun a b => Z (f a) (f b) := by
  obtain ⟨n, L, e⟩ := h; /-> n : ℕ;  L : Fin n → ι → ℝ;  e : ∀ (a b : ι), Z a b = ∑ k, L k a * L k b -/ exact ⟨n, fun k a => L k (f a), fun a b => e _ _⟩
lemma Fac.pair {ι} {Z : ι → ι → ℝ} (h : Fac Z) (s : Finset ι) (m : ι → ι → ℝ) (k : ∀ x : ι → ℝ, 0 ≤ ∑ a ∈ s, ∑ b ∈ s, x a * x b * m a b) : 0 ≤ ∑ a ∈ s, ∑ b ∈ s, Z a b * m a b := by
  obtain ⟨n, L, e⟩ := h; simp only [e, sum_mul, sum_comm (s := s) (t := (univ : Finset (Fin n)))]
  --> n : ℕ;  L : Fin n → ι → ℝ;  e : ∀ (a b : ι), Z a b = ∑ k, L k a * L k b
  --> ⊢ 0 ≤ ∑ y, ∑ x ∈ s, ∑ x_1 ∈ s, L y x * L y x_1 * m x x_1
  exact sum_nonneg fun _ _ => k _
lemma bss {W ι κ : Type} [AddCommGroup W] [Module ℝ W] (B : W →ₗ[ℝ] W →ₗ[ℝ] ℝ) (s : Finset ι) (t : Finset κ) (x : ι → ℝ) (y : κ → ℝ) (v : ι → W) (w : κ → W) :
    B (∑ a ∈ s, x a • v a) (∑ b ∈ t, y b • w b) = ∑ a ∈ s, ∑ b ∈ t, x a * y b * B (v a) (w b) := by
  rw [LinearMap.map_sum₂]; simp only [LinearMap.map_smul₂]; simp only [map_sum, map_smul, smul_eq_mul, mul_sum, mul_assoc]
abbrev C8 := Fin 8 → X
instance : (volume : Measure C8).IsAddHaarMeasure := Measure.pi.isAddHaarMeasure _
lemma exw : ∃ w : X → ℝ, Integrable w ∧ (∀ x, 0 ≤ w x) ∧ ∫ x, w x = 1 :=
  let b : ContDiffBump (0:X) := default
  ⟨b.normed volume, b.integrable_normed, b.nonneg_normed, b.integral_normed⟩
lemma sl1 (i) {F G : C8 → ℝ} {a b} (p : HI F a) (q : HI G b) (h : ∀ x, ∫ y, F (update x i y) ≤ ∫ y, G (update x i y)) : a ≤ b := by
  obtain ⟨w, a, b, c⟩ := exw
  --> p : HI F a✝;  q : HI G b✝;  w : X → ℝ;  a : Integrable w volume;  b : ∀ (x : X), 0 ≤ w x
  --> c : ∫ (x : X), w x = 1  ⊢ a✝ ≤ b✝
  simpa [c, p.e, q.e] using (slice i p.i a).le (slice i q.i a) fun x => mul_le_mul_of_nonneg_left (h x) (b _)
lemma sl2 {i j} (n : i ≠ j) {F G : C8 → ℝ} {a b} (p : HI F a) (q : HI G b) (h : ∀ x, ∫ y, ∫ z, F (update (update x i y) j z) ≤ ∫ y, ∫ z, G (update (update x i y) j z)) : a ≤ b := by
  obtain ⟨w, a, b, c⟩ := exw
  --> p : HI F a✝;  q : HI G b✝;  w : X → ℝ;  a : Integrable w volume;  b : ∀ (x : X), 0 ≤ w x
  --> c : ∫ (x : X), w x = 1  ⊢ a✝ ≤ b✝
  simpa [c, p.e, q.e] using sl1 i (slice j p.i a) (slice j q.i a) fun x => by
    --> x : Fin 8 → X
    --> ⊢ ∫ (y : X), w (update x i y j) * ∫ (y_1 : X), F (update (update x i y) j y_1) ≤ ∫ (y : X), w (update x i y j) * ∫ (y_1 : X), G (update (update x i y) j y_1)
    simp only [update_of_ne n.symm, integral_const_mul]; /-> ⊢ w (x j) * ∫ (a : X) (y : X), F (update (update x i a) j y) ≤ w (x j) * ∫ (a : X) (y : X), G (update (update x i a) j y) -/ exact mul_le_mul_of_nonneg_left (h x) (b _)
def amp (i : Fin 8) (q : X → ℝ) (f : C8 → ℝ) (x : C8) := ∫ y, q y * f (update x i y)
lemma amp_i (i) (q : DS X) (f : DS C8) (x) : Integrable fun y => q.1 y * f.1 (update x i y) := ((dsd f).b.comp (measurable_update x)).int' (dsd q).i
@[simp] lemma amp_u (i q f x y) : amp i q f (update x i y) = amp i q f x := by simp [amp]
lemma amp_d (i) (p q : DS X) (f : DS C8) : Dec fun x : C8 => p.1 (x i) * amp i q f x := by
  refine ⟨((dsd p).b.comp (measurable_pi_apply i)).mul ⟨?_, ?_⟩, ?_⟩
  --> ⊢ Measurable (amp i ↑q ↑f)
  · exact (StronglyMeasurable.integral_prod_right' (((dsd q).b.m.comp measurable_snd).mul ((dsd f).b.m.comp measurable_update')).stronglyMeasurable).measurable
  --> ⊢ ∃ C, ∀ (x : C8), |amp i (↑q) (↑f) x| ≤ C
  · obtain ⟨C, h⟩ := (dsd f).b.b
    --> C : ℝ;  h : ∀ (x : C8), |↑f x| ≤ C
    refine ⟨∫ y, |q.1 y| * C, fun x => ?_⟩
    --> x : C8  ⊢ |amp i (↑q) (↑f) x| ≤ ∫ (y : X), |↑q y| * C
    rw [← Real.norm_eq_abs]
    --> ⊢ ‖amp i (↑q) (↑f) x‖ ≤ ∫ (y : X), |↑q y| * C
    exact norm_integral_le_of_norm_le ((dsd q).i.abs.mul_const C) (ae_of_all _ fun y => by rw [Real.norm_eq_abs, abs_mul]; gcongr; /-> y : X  ⊢ |↑f (update x i y)| ≤ C -/ apply h)
  --> ⊢ Integrable (fun x => ↑p (x i) * amp i (↑q) (↑f) x) volume
  · simpa [amp] using (slice i (((dsd q).b.comp (measurable_pi_apply i)).int (dsd f).i) (dsd p).i).i
def EE (i : Fin 8) (p q : DS X) : DS C8 →ₗ[ℝ] DS C8 where
  toFun f := ⟨_, amp_d i p q f⟩
  map_add' f g := by ext x; /-> x : C8  ⊢ ↑⟨fun x => ↑p (x i) * amp i (↑q) (↑(f + g)) x, ⋯⟩ x = ↑(⟨fun x => ↑p (x i) * amp i (↑q) (↑f) x, ⋯⟩ + ⟨fun x => ↑p (x i) * amp i (↑q) (↑g) x, ⋯⟩) x -/ simp [amp, mul_add, integral_add (amp_i i q f x) (amp_i i q g x)]
  map_smul' c f := by ext x; /-> x : C8  ⊢ ↑⟨fun x => ↑p (x i) * amp i (↑q) (↑(c • f)) x, ⋯⟩ x = ↑((RingHom.id ℝ) c • ⟨fun x => ↑p (x i) * amp i (↑q) (↑f) x, ⋯⟩) x -/ simp [amp, mul_left_comm _ c, integral_const_mul]
lemma EE_v (i p q f x) : (EE i p q f).1 x = p.1 (x i) * amp i q f x := rfl
lemma EE_sl (i p q f) (g : C8 → ℝ) (x) : ∫ y, g (update x i y) * (EE i p q f).1 (update x i y) = amp i p g x * amp i q f x := by
  simp only [EE_v, amp_u, update_self, ← mul_assoc, integral_mul_const, mul_comm (g _) (p.1 _)]; /-> ⊢ (∫ (a : X), ↑p a * g (update x i a)) * amp i (↑q) (↑f) x = amp i (↑p) g x * amp i (↑q) (↑f) x -/ rfl
lemma EE_a (i p q f g) : ip (EE i p q f) g = ip f (EE i q p g) := by
  have (p q) (f g : DS C8) : ip g (EE i p q f) ≤ ip f (EE i q p g) := sl1 i ((dsd _).mul (dsd _)).hi ((dsd _).mul (dsd _)).hi fun x => by rw [EE_sl, EE_sl, mul_comm]
  rw [ip_s]; /-> ⊢ (ip g) ((EE i p q) f) = (ip f) ((EE i q p) g) -/ exact le_antisymm (this ..) (this ..)
lemma EE_m (i p q r s f) : EE i p q (EE i r s f) = ip q r • EE i p s f := by
  ext x; rw [EE_v, amp]; simp [EE_v, ← mul_assoc, integral_mul_const, ip_eq]; left; /-> x : C8  ⊢ ↑p (x i) * ∫ (a : X), ↑q a * ↑r a = (∫ (x : X), ↑q x * ↑r x) * ↑p (x i) -/ ring
lemma EE_2 {i j} (n : i ≠ j) (p q r s f x) : (EE i p r (EE j q s f)).1 x = p.1 (x i) * q.1 (x j) * ∫ y : X × X, r.1 y.1 * s.1 y.2 * f.1 (update (update x i y.1) j y.2) := by
  rw [Measure.volume_eq_prod, integral_prod _ (((dsd f).b.comp (p := fun y : X × X => update (update x i y.1) j y.2) (by fun_prop)).int' ((dsd r).i.mul_prod (dsd s).i))]
  --> ⊢ ↑((EE i p r) ((EE j q s) f)) x = ↑p (x i) * ↑q (x j) * ∫ (x_1 : X) (y : X), ↑r (x_1, y).1 * ↑s (x_1, y).2 * ↑f (update (update x i (x_1, y).1) j (x_1, y).2)
  simp only [EE_v, amp, update_of_ne n.symm, mul_assoc, mul_left_comm (r.1 _) (q.1 (x j)), integral_const_mul]
lemma iswap (f : X × X → ℝ) : ∫ y, f y = ∫ y : X × X, f y.swap := (integral_prod_swap f).symm
lemma EE_c {i j} (n : i ≠ j) (p q r s f) : EE i p r (EE j q s f) = EE j q s (EE i p r f) := by
  ext x; rw [EE_2 n, EE_2 n.symm, iswap]; /-> x : C8  ⊢ ↑p (x i) * ↑q (x j) * ∫ (y : X × X), ↑r y.swap.1 * ↑s y.swap.2 * ↑f (update (update x i y.swap.1) j y.swap.2) = ↑q (x j) * ↑p (x i) * ∫ (y : X × X), ↑s y.1 * ↑r y.2 * ↑f (update (update x j y.1) i y.2) -/ simp only [Prod.swap, update_comm n, mul_comm]
lemma mperm (s : Equiv.Perm (Fin 8)) : ∃ e : C8 ≃ᵐ C8, MeasurePreserving e ∧ ∀ x, e x = x ∘ s :=
  ⟨(MeasurableEquiv.piCongrLeft (fun _ => X) s).symm, (volume_measurePreserving_piCongrLeft _ s).symm, fun _ => rfl⟩
open Equiv in
def PP (i j : Fin 8) : DS C8 →ₗ[ℝ] DS C8 := ⟨⟨fun f => ⟨fun x => f.1 (x ∘ Equiv.swap i j), by
  --> ⊢ (fun x => ↑f (x ∘ ⇑(Equiv.swap i j))) ∈ DS C8
  obtain ⟨e, m, h⟩ := mperm (Equiv.swap i j); simp only [← h]; exact ⟨(dsd f).b.comp e.measurable, m.integrable_comp_of_integrable (dsd f).i⟩⟩, fun _ _ => rfl⟩, fun _ _ => rfl⟩
lemma PP_v (i j f x) : (PP i j f).1 x = f.1 (x ∘ Equiv.swap i j) := rfl
lemma PP_i (i j f g) : ip (PP i j f) (PP i j g) = ip f g := by
  obtain ⟨e, m, h⟩ := mperm (Equiv.swap i j); simp only [ip_eq, PP_v, ← h]; /-> e : C8 ≃ᵐ C8;  m : MeasurePreserving (⇑e) volume volume;  h : ∀ (x : C8), e x = x ∘ ⇑(Equiv.swap i j)  ⊢ ∫ (x : C8), ↑f (e x) * ↑g (e x) = ∫ (x : C8), ↑f x * ↑g x -/ exact m.integral_comp' fun x => f.1 x * g.1 x
lemma PP_E (i j k p q f) : PP i j (EE k p q f) = EE (Equiv.swap i j k) p q (PP i j f) := by
  ext x; /-> x : C8  ⊢ ↑((PP i j) ((EE k p q) f)) x = ↑((EE ((Equiv.swap i j) k) p q) ((PP i j) f)) x -/ simp [PP_v, EE_v, amp, update_comp_equiv]
lemma EE_x {i j} (n : i ≠ j) (p q r s f) : EE i p r (EE j q s (PP i j f)) = EE i p s (EE j q r f) := by
  ext x; rw [EE_2 n, EE_2 n, iswap]; congr 2; funext y; simp only [Prod.swap, PP_v]; rw [mul_comm (r.1 _)]; congr 2
  --> x : C8;  y : X × X
  --> ⊢ ↑f (update (update x i y.2) j y.1 ∘ ⇑(Equiv.swap i j)) = ↑f (update (update x i y.1) j y.2)
  refine congrArg f.1 ?_; funext k; simp only [comp_apply, update_apply, Equiv.swap_apply_def]; /-> k : Fin 8  ⊢ (if (if k = i then j else if k = j then i else k) = j then y.1 else if (if k = i then j else if k = j then i else k) = i then y.2 else x (if k = i then j else if k = j then i else k)) = if k = j then y.2 else if k = i then y.1 else x k -/ grind
lemma flipb (u : DS C8) (i) (J : Finset (Fin 8)) (n : i ∉ J) (h : ∀ j ∈ J, ∀ k ∈ J, j ≠ k → PP j k u = -u) : ∑ j ∈ J, ip u (PP i j u) ≤ ip u u := by
  have e (j) (hj : j ∈ J) : ip (PP i j u) (u - ∑ k ∈ J, PP i k u) = -(ip u u - ∑ j ∈ J, ip u (PP i j u)) := by
    have (k) (hk : k ∈ J.erase j) : ip (PP i j u) (PP i k u) = -ip u (PP i k u) := by
      rw [mem_erase] at hk
      --> hk : k ≠ j ∧ k ∈ J
      have : PP i j (PP i k (PP j k u)) = PP i k u := by
        ext x; simp only [PP_v]; refine congrArg u.1 ?_; funext l; simp only [comp_apply]; congr 1; simp only [Equiv.swap_apply_def]; /-> x : C8;  l : Fin 8  ⊢ (long) -/ grind
      conv_lhs => rw [← this]
      --> ⊢ (ip ((PP i j) u)) ((PP i j) ((PP i k) ((PP j k) u))) = -(ip u) ((PP i k) u)
      rw [PP_i, h j hj k hk.2 hk.1.symm]; /-> ⊢ (ip u) ((PP i k) (-u)) = -(ip u) ((PP i k) u) -/ simp only [map_neg]
    rw [map_sub, map_sum, ← add_sum_erase _ _ hj, sum_congr rfl this, ← add_sum_erase _ _ hj, PP_i, sum_neg_distrib, ip_s _ u]; /-> ⊢ (ip u) ((PP i j) u) - ((ip u) u + -∑ x ∈ J.erase j, (ip u) ((PP i x) u)) = -((ip u) u - ((ip u) ((PP i j) u) + ∑ x ∈ J.erase j, (ip u) ((PP i x) u))) -/ ring
  have := ip_nn (u - ∑ k ∈ J, PP i k u)
  --> this : 0 ≤ (ip (u - ∑ k ∈ J, (PP i k) u)) (u - ∑ k ∈ J, (PP i k) u)
  rw [LinearMap.map_sub₂, LinearMap.map_sum₂, sum_congr rfl e, map_sub, map_sum, sum_const, nsmul_eq_mul] at this
  --> this : 0 ≤ (ip u) u - ∑ x ∈ J, (ip u) ((PP i x) u) - ↑(#J) * -((ip u) u - ∑ j ∈ J, (ip u) ((PP i j) u))
  by_contra! c; /-> c : (ip u) u < ∑ j ∈ J, (ip u) ((PP i j) u)  ⊢ False -/ nlinarith [J.card.cast_nonneg (α := ℝ)]
def Pa (f : C8 → ℝ) := ∀ i j : Fin 8, i ≠ j → (i.val < 5 ↔ j.val < 5) → ∀ x, f (x ∘ Equiv.swap i j) = -f x
section
variable (ψ : DS C8)
def ga (p q : DS X) := ∑ i, ip ψ (EE i p q ψ)
def Ga (p q r s : DS X) := ∑ i, ∑ j ∈ univ.erase i, ip ψ (EE i p r (EE j q s ψ))
lemma Ga_s (p q r s) : Ga ψ p q r s = Ga ψ q p s r := by
  unfold Ga; rw [sum_comm' (t' := univ) (s' := fun j => univ.erase j) (by simp [eq_comm])]
  --> ⊢ ∑ y, ∑ x ∈ univ.erase y, (ip ψ) ((EE x p r) ((EE y q s) ψ)) = ∑ i, ∑ j ∈ univ.erase i, (ip ψ) ((EE i q s) ((EE j p r) ψ))
  exact sum_congr rfl fun i _ => sum_congr rfl fun j h => by rw [EE_c (ne_of_mem_erase h)]
variable (φ : ℕ → DS X) (s : Finset (ℕ × ℕ))
def OO (x : ℕ × ℕ → ℝ) (i) := ∑ a ∈ s, x a • EE i (φ a.1) (φ a.2) ψ
lemma PP_O (x i j k) : PP i j (OO ψ φ s x k) = OO (PP i j ψ) φ s x (Equiv.swap i j k) := by simp only [OO, map_sum, map_smul, PP_E]
lemma sc8 {ι} (s : Finset ι) (t : Finset (Fin 8)) (f : Fin 8 → ι → ℝ) : ∑ i ∈ t, ∑ a ∈ s, f i a = ∑ a ∈ s, ∑ i ∈ t, f i a := sum_comm
lemma O0 (x) : ∑ i, ip ψ (OO ψ φ s x i) = ∑ a ∈ s, x a * ga ψ (φ a.1) (φ a.2) := by simp only [OO, map_sum, map_smul, sc8 s, ga, mul_sum, smul_eq_mul]
lemma O1 (x) : ∑ i, ip (OO ψ φ s x i) (OO ψ φ s x i) = ∑ a ∈ s, ∑ b ∈ s, x a * x b * (ip (φ a.1) (φ b.1) * ga ψ (φ a.2) (φ b.2)) := by
  simp only [OO, bss]; /-> ⊢ ∑ i, ∑ a ∈ s, ∑ b ∈ s, x a * x b * (ip ((EE i (φ a.1) (φ a.2)) ψ)) ((EE i (φ b.1) (φ b.2)) ψ) = … -/ simp only [sc8 s, EE_a, EE_m, map_smul, ga, mul_sum, smul_eq_mul]
lemma O2 (x) : ∑ i, ∑ j ∈ univ.erase i, ip (OO ψ φ s x i) (OO ψ φ s x j) = ∑ a ∈ s, ∑ b ∈ s, x a * x b * Ga ψ (φ a.2) (φ b.1) (φ a.1) (φ b.2) := by
  simp only [OO, bss]; /-> ⊢ ∑ x_1, ∑ j ∈ univ.erase x_1, ∑ a ∈ s, ∑ b ∈ s, x a * x b * (ip ((EE x_1 (φ a.1) (φ a.2)) ψ)) ((EE j (φ b.1) (φ b.2)) ψ) = … -/ simp only [sc8 s, EE_a, Ga, mul_sum]
lemma O3 (x) : ∑ i, ∑ j ∈ univ.erase i, ip (OO ψ φ s x i) (PP i j (OO ψ φ s x i)) = ∑ a ∈ s, ∑ b ∈ s, x a * x b * Ga ψ (φ a.2) (φ b.1) (φ b.2) (φ a.1) := by
  simp only [PP_O, Equiv.swap_apply_left]; simp only [OO, bss]; simp only [sc8 s, EE_a, Ga, mul_sum]
  --> ⊢ ∑ x_1 ∈ s, ∑ a ∈ s, ∑ i, ∑ i_1 ∈ univ.erase i, x x_1 * x a * (ip ψ) ((EE i (φ x_1.2) (φ x_1.1)) ((EE i_1 (φ a.1) (φ a.2)) ((PP i i_1) ψ))) = ∑ x_1 ∈ s, ∑ b ∈ s, ∑ x_2, ∑ i ∈ univ.erase x_2, x x_1 * x b * (ip ψ) ((EE x_2 (φ x_1.2) (φ b.2)) ((EE i (φ b.1) (φ x_1.1)) ψ))
  iterate 4 refine sum_congr rfl fun _ h => ?_
  --> x✝³ : ℕ × ℕ;  h✝² : x✝³ ∈ s;  x✝² : ℕ × ℕ;  h✝¹ : x✝² ∈ s;  x✝¹ : Fin 8;  h✝ : x✝¹ ∈ univ;  x✝ : Fin 8
  --> h : x✝ ∈ univ.erase x✝¹
  --> ⊢ x x✝³ * x x✝² * (ip ψ) ((EE x✝¹ (φ x✝³.2) (φ x✝³.1)) ((EE x✝ (φ x✝².1) (φ x✝².2)) ((PP x✝¹ x✝) ψ))) = x x✝³ * x x✝² * (ip ψ) ((EE x✝¹ (φ x✝³.2) (φ x✝².2)) ((EE x✝ (φ x✝².1) (φ x✝³.1)) ψ))
  rw [EE_x (ne_of_mem_erase h).symm]
lemma condG (x : ℕ × ℕ → ℝ) (c : ℝ) (h1 : ip ψ ψ = 1 := by assumption) : 0 ≤ c * c + 2 * ∑ a ∈ s, c * x a * ga ψ (φ a.1) (φ a.2) + ∑ a ∈ s, ∑ b ∈ s, x a * x b * (ip (φ a.1) (φ b.1) * ga ψ (φ a.2) (φ b.2) + Ga ψ (φ a.2) (φ b.1) (φ a.1) (φ b.2)) := by
  simp only [mul_add, sum_add_distrib, ← O1, ← O2, mul_assoc c, ← mul_sum, ← O0]
  --> ⊢ 0 ≤ c * c + 2 * (c * ∑ i, (ip ψ) (OO ψ φ s x i)) + (∑ i, (ip (OO ψ φ s x i)) (OO ψ φ s x i) + ∑ i, ∑ j ∈ univ.erase i, (ip (OO ψ φ s x i)) (OO ψ φ s x j))
  have := ip_nn (c • ψ + ∑ i, OO ψ φ s x i)
  --> this : 0 ≤ (ip (c • ψ + ∑ i, OO ψ φ s x i)) (c • ψ + ∑ i, OO ψ φ s x i)
  rw [LinearMap.map_add₂, LinearMap.map_sum₂] at this
  --> this : 0 ≤ (ip (c • ψ)) (c • ψ + ∑ i, OO ψ φ s x i) + ∑ i, (ip (OO ψ φ s x i)) (c • ψ + ∑ i, OO ψ φ s x i)
  simp only [map_add, map_sum, map_smul, LinearMap.smul_apply, smul_eq_mul, sum_add_distrib, ← mul_sum, ip_s (OO ..) ψ] at this
  --> this : 0 ≤ c * (c * (ip ψ) ψ) + c * ∑ i, (ip ψ) (OO ψ φ s x i) + (c * ∑ i, (ip ψ) (OO ψ φ s x i) + ∑ x_1, ∑ x_2, (ip (OO ψ φ s x x_1)) (OO ψ φ s x x_2))
  simp only [sum_erase_eq_sub (mem_univ _), sum_sub_distrib]; rw [h1] at this; /-> this : 0 ≤ c * (c * 1) + c * ∑ i, (ip ψ) (OO ψ φ s x i) + …  ⊢ 0 ≤ … + (… + (∑ x_1, ∑ j, (ip (OO ψ φ s x x_1)) (OO ψ φ s x j) - ∑ i, (ip (OO ψ φ s x i)) (OO ψ φ s x i))) -/ linarith
lemma condT (h : Pa ψ) (x : ℕ × ℕ → ℝ) : 0 ≤ ∑ a ∈ s, ∑ b ∈ s, x a * x b * (3 * (ip (φ a.1) (φ b.1) * ga ψ (φ a.2) (φ b.2)) - Ga ψ (φ a.2) (φ b.1) (φ a.1) (φ b.2) - 2 * Ga ψ (φ a.2) (φ b.1) (φ b.2) (φ a.1)) := by
  have l (w a b c : ℝ) : w * (3 * a - b - 2 * c) = 3 * (w * a) - w * b - 2 * (w * c) := by ring
  simp only [l, sum_sub_distrib, ← mul_sum]; rw [← O1, ← O2, ← O3, mul_sum, mul_sum, ← sum_sub_distrib, ← sum_sub_distrib]
  --> ⊢ 0 ≤ ∑ x_1, (3 * (ip (OO ψ φ s x x_1)) (OO ψ φ s x x_1) - ∑ j ∈ univ.erase x_1, (ip (OO ψ φ s x x_1)) (OO ψ φ s x j) - 2 * ∑ j ∈ univ.erase x_1, (ip (OO ψ φ s x x_1)) ((PP x_1 j) (OO ψ φ s x x_1)))
  let σ (i : Fin 8) : ℝ := if i.val < 5 then 1 else -1
  refine (ip_nn (∑ i, σ i • OO ψ φ s x i)).trans ?_
  --> ⊢ (ip (∑ i, σ i • OO ψ φ s x i)) (∑ i, σ i • OO ψ φ s x i) ≤ …
  rw [bss]; refine sum_le_sum fun i _ => ?_
  --> i : Fin 8;  x✝ : i ∈ univ
  --> ⊢ ∑ b, σ i * σ b * (ip (OO ψ φ s x i)) (OO ψ φ s x b) ≤ 3 * (ip (OO ψ φ s x i)) (OO ψ φ s x i) - ∑ j ∈ univ.erase i, (ip (OO ψ φ s x i)) (OO ψ φ s x j) - 2 * ∑ j ∈ univ.erase i, (ip (OO ψ φ s x i)) ((PP i j) (OO ψ φ s x i))
  have p (i j : Fin 8) (a : i ≠ j) (b : i.val < 5 ↔ j.val < 5) : PP i j ψ = -ψ := by ext x; /-> x : C8  ⊢ ↑((PP i j) ψ) x = ↑(-ψ) x -/ exact h i j a b x
  have n (i) : OO (-ψ) φ s x i = -OO ψ φ s x i := by simp [OO]
  have f := flipb (OO ψ φ s x i) i ((univ.erase i).filter fun j => ¬(i.val < 5 ↔ j.val < 5)) (by simp) (fun j hj k hk d => by
    --> j : Fin 8;  hj : j ∈ {j ∈ univ.erase i | ¬(↑i < 5 ↔ ↑j < 5)};  k : Fin 8
    --> hk : k ∈ {j ∈ univ.erase i | ¬(↑i < 5 ↔ ↑j < 5)};  d : j ≠ k
    --> ⊢ (PP j k) (OO ψ φ s x i) = -OO ψ φ s x i
    simp only [mem_filter, mem_erase] at hj hk
    --> hj : (j ≠ i ∧ j ∈ univ) ∧ ¬(↑i < 5 ↔ ↑j < 5);  hk : (k ≠ i ∧ k ∈ univ) ∧ ¬(↑i < 5 ↔ ↑k < 5)
    rw [PP_O, p j k d (by tauto), n, Equiv.swap_apply_of_ne_of_ne hj.1.1.symm hk.1.1.symm])
  --> f : ∑ j ∈ univ.erase i with ¬(↑i < 5 ↔ ↑j < 5), (ip (OO ψ φ s x i)) ((PP i j) (OO ψ φ s x i)) ≤ (ip (OO ψ φ s x i)) (OO ψ φ s x i)
  have e (j) (hj : j ∈ univ.erase i) : σ i * σ j * ip (OO ψ φ s x i) (OO ψ φ s x j) = 2 * (if ¬(i.val < 5 ↔ j.val < 5) then ip (OO ψ φ s x i) (PP i j (OO ψ φ s x i)) else 0) - ip (OO ψ φ s x i) (OO ψ φ s x j) - 2 * ip (OO ψ φ s x i) (PP i j (OO ψ φ s x i)) := by
    by_cases c : i.val < 5 ↔ j.val < 5
    --> c : ↑i < 5 ↔ ↑j < 5
    · rw [if_neg (not_not.2 c), PP_O, p i j (ne_of_mem_erase hj).symm c, n, Equiv.swap_apply_left, map_neg]; simp only [σ, c]; /-> ⊢ ((if ↑j < 5 then 1 else -1) * if ↑j < 5 then 1 else -1) * (ip (OO ψ φ s x i)) (OO ψ φ s x j) = 2 * 0 - (ip (OO ψ φ s x i)) (OO ψ φ s x j) - 2 * -(ip (OO ψ φ s x i)) (OO ψ φ s x j) -/ split_ifs <;> ring
    --> c : ¬(↑i < 5 ↔ ↑j < 5)
    · rw [if_pos c]; simp only [σ]; /-> ⊢ ((if ↑i < 5 then 1 else -1) * if ↑j < 5 then 1 else -1) * (ip (OO ψ φ s x i)) (OO ψ φ s x j) = … - (ip (OO ψ φ s x i)) (OO ψ φ s x j) - 2 * (ip (OO ψ φ s x i)) ((PP i j) (OO ψ φ s x i)) -/ split_ifs <;> first | ring1 | omega
  have : σ i * σ i = 1 := by simp only [σ]; /-> ⊢ ((if ↑i < 5 then 1 else -1) * if ↑i < 5 then 1 else -1) = 1 -/ split_ifs <;> simp
  rw [← add_sum_erase _ _ (mem_univ i), sum_congr rfl e, this]
  --> ⊢ 1 * (ip (OO ψ φ s x i)) (OO ψ φ s x i) + ∑ x_1 ∈ univ.erase i, ((2 * if ¬(↑i < 5 ↔ ↑x_1 < 5) then (ip (OO ψ φ s x i)) ((PP i x_1) (OO ψ φ s x i)) else 0) - (ip (OO ψ φ s x i)) (OO ψ φ s x x_1) - 2 * (ip (OO ψ φ s x i)) ((PP i x_1) (OO ψ φ s x i))) ≤ …
  simp only [sum_sub_distrib, ← mul_sum, ← sum_filter]; /-> ⊢ … + (2 * ∑ a ∈ univ.erase i with ¬(↑i < 5 ↔ ↑a < 5), (ip (OO ψ φ s x i)) ((PP i a) (OO ψ φ s x i)) - ∑ x_1 ∈ univ.erase i, … - 2 * ∑ a ∈ univ.erase i, (ip (OO ψ φ s x i)) ((PP i a) (OO ψ φ s x i))) ≤ … - ∑ x_1 ∈ univ.erase i, (ip (OO ψ φ s x i)) (OO ψ φ s x x_1) - 2 * ∑ a ∈ univ.erase i, (ip (OO ψ φ s x i)) ((PP i a) (OO ψ φ s x i)) -/ linarith
lemma EE_l (M) (x : ℕ → ℝ) (i f g) : ip f (EE i (∑ p ∈ range M, x p • φ p) (∑ p ∈ range M, x p • φ p) g) = ∑ p ∈ range M, ∑ q ∈ range M, x p * x q * ip f (EE i (φ p) (φ q) g) := by
  have l (u g) : EE i (∑ p ∈ range M, x p • φ p) u g = ∑ p ∈ range M, x p • EE i (φ p) u g := by ext y; /-> y : C8  ⊢ ↑((EE i (∑ p ∈ range M, x p • φ p) u) g) y = ↑(∑ p ∈ range M, x p • (EE i (φ p) u) g) y -/ simp [EE_v, sum_mul, mul_assoc]
  rw [l, map_sum]; refine sum_congr rfl fun p _ => ?_
  --> p : ℕ;  x✝ : p ∈ range M  ⊢ (ip f) (x p • (EE i (φ p) (∑ p ∈ range M, x p • φ p)) g) = …
  rw [map_smul, ← EE_a, l, LinearMap.map_sum₂]; /-> ⊢ x p • ∑ i_1 ∈ range M, (ip (x i_1 • (EE i (φ i_1) (φ p)) f)) g = … -/ simp only [LinearMap.map_smul₂, EE_a, smul_eq_mul, mul_sum, mul_assoc]
lemma c7 (i : Fin 8) (c : ℝ) : ∑ _j ∈ univ.erase i, c = 7 * c := by rw [sum_const]; /-> ⊢ #(univ.erase i) • c = 7 * c -/ simp
def S4 (M : ℕ) (f : ℕ → ℕ → ℕ → ℕ → ℝ) := ∑ a ∈ range M, ∑ b ∈ range M, ∑ c ∈ range M, ∑ d ∈ range M, f a b c d
lemma S4a (M f) : S4 M f = S4 M fun a b c d => f b a c d := sum_comm
lemma S4b (M f) : S4 M f = S4 M fun a b c d => f a c b d := sum_congr rfl fun _ _ => sum_comm
lemma S4c (M f) : S4 M f = S4 M fun a b c d => f a b d c := sum_congr rfl fun _ _ => sum_congr rfl fun _ _ => sum_comm
lemma condA0 (M : ℕ) (j) (h : Fac fun p q => if p < M ∧ q < M then (if p = q then 1 else 0) - ip (φ p) (φ q) else 0) :
    ∃ (n : ℕ) (u : Fin n → DS X), ∀ f g, ip f (g - ∑ r ∈ range M, EE j (φ r) (φ r) g) = ip (f - ∑ r ∈ range M, EE j (φ r) (φ r) f) (g - ∑ r ∈ range M, EE j (φ r) (φ r) g) + ∑ k, ip f (EE j (u k) (u k) g) := by
  obtain ⟨n, L, e⟩ := h
  --> n : ℕ;  L : Fin n → ℕ → ℝ
  --> e : ∀ (a b : ℕ), (fun p q => if p < M ∧ q < M then (if p = q then 1 else 0) - (ip (φ p)) (φ q) else 0) a b = ∑ k, L k a * L k b
  refine ⟨n, fun k => ∑ p ∈ range M, L k p • φ p, fun f g => ?_⟩
  --> f g : ↥(DS C8)
  --> ⊢ … = … + ∑ k, (ip f) ((EE j ((fun k => ∑ p ∈ range M, L k p • φ p) k) ((fun k => ∑ p ∈ range M, L k p • φ p) k)) g)
  simp only [EE_l, sum_comm (s := (univ : Finset (Fin n))), ← sum_mul, ← e]
  --> ⊢ … = … + ∑ x ∈ range M, ∑ x_1 ∈ range M, (if x < M ∧ x_1 < M then (if x = x_1 then 1 else 0) - (ip (φ x)) (φ x_1) else 0) * (ip f) ((EE j (φ x) (φ x_1)) g)
  rw [sum_congr rfl fun p hp => sum_congr rfl fun q hq => by rw [if_pos ⟨mem_range.1 hp, mem_range.1 hq⟩]]
  --> ⊢ … = … + ∑ p ∈ range M, ∑ q ∈ range M, ((if p = q then 1 else 0) - (ip (φ p)) (φ q)) * (ip f) ((EE j (φ p) (φ q)) g)
  rw [LinearMap.map_sub₂, LinearMap.map_sum₂]
  --> ⊢ … = (ip f) … - ∑ i ∈ range M, (ip ((EE j (φ i) (φ i)) f)) (g - ∑ r ∈ range M, (EE j (φ r) (φ r)) g) + …
  simp +contextual only [map_sub, map_sum, EE_a, EE_m, map_smul, smul_eq_mul, sub_mul, sum_sub_distrib, ite_mul, zero_mul, one_mul, sum_ite_eq, if_true]; /-> ⊢ (ip f) g - ∑ x ∈ range M, (ip f) ((EE j (φ x) (φ x)) g) = (ip f) g - ∑ x ∈ range M, (ip f) ((EE j (φ x) (φ x)) g) - (∑ x ∈ range M, (ip f) ((EE j (φ x) (φ x)) g) - ∑ x ∈ range M, ∑ x_1 ∈ range M, (ip (φ x)) (φ x_1) * (ip f) ((EE j (φ x) (φ x_1)) g)) + (∑ x ∈ range M, (ip f) ((EE j (φ x) (φ x)) g) - ∑ x ∈ range M, ∑ x_1 ∈ range M, (ip (φ x)) (φ x_1) * (ip f) ((EE j (φ x) (φ x_1)) g)) -/ ring
lemma EE_f (u : DS X) : ∃ v, ∀ i f g, ip f (EE i u u g) = ip (EE i v u f) (EE i v u g) := by
  let b : ContDiffBump (0:X) := default
  let w : DS X := ⟨b, dec_cs b.continuous b.hasCompactSupport⟩
  have p : 0 < ip w w := integral_pos_of_integrable_nonneg_nonzero (x := 0) (b.continuous.mul b.continuous) ((dsd w).mul w.2).i (fun x => mul_self_nonneg _) (by simp [w, b.one_of_mem_closedBall (Metric.mem_closedBall_self b.rIn_pos.le)])
  refine ⟨(√(ip w w))⁻¹ • w, fun i f g => ?_⟩
  --> i : Fin 8;  f g : ↥(DS C8)
  --> ⊢ (ip f) ((EE i u u) g) = (ip ((EE i ((√((ip w) w))⁻¹ • w) u) f)) ((EE i ((√((ip w) w))⁻¹ • w) u) g)
  simp only [EE_a, EE_m, map_smul, LinearMap.smul_apply, smul_eq_mul]; field_simp; /-> ⊢ (ip f) ((EE i u u) g) * √((ip w) w) ^ 2 = (ip f) ((EE i u u) g) * (ip w) w -/ rw [Real.sq_sqrt p.le]
variable (M : ℕ) (hS : Fac fun p q => if p < M ∧ q < M then (if p = q then 1 else 0) - ip (φ p) (φ q) else 0)
include hS
lemma bes (j) : 0 ≤ ip ψ (ψ - ∑ r ∈ range M, EE j (φ r) (φ r) ψ) := by
  obtain ⟨n, u, e⟩ := condA0 φ M j hS
  --> n : ℕ;  u : Fin n → ↥(DS X)
  --> e : ∀ (f g : ↥(DS C8)), (ip f) (g - ∑ r ∈ range M, (EE j (φ r) (φ r)) g) = (ip (f - ∑ r ∈ range M, (EE j (φ r) (φ r)) f)) (g - ∑ r ∈ range M, (EE j (φ r) (φ r)) g) + ∑ k, (ip f) ((EE j (u k) (u k)) g)
  rw [e]; refine add_nonneg (ip_nn _) (sum_nonneg fun k _ => ?_)
  --> k : Fin n;  x✝ : k ∈ univ  ⊢ 0 ≤ (ip ψ) ((EE j (u k) (u k)) ψ)
  obtain ⟨v, e⟩ := EE_f (u k); rw [e]; /-> v : ↥(DS X);  e : ∀ (i : Fin 8) (f g : ↥(DS C8)), (ip f) ((EE i (u k) (u k)) g) = (ip ((EE i v (u k)) f)) ((EE i v (u k)) g)  ⊢ 0 ≤ (ip ((EE j v (u k)) ψ)) ((EE j v (u k)) ψ) -/ exact ip_nn _
lemma bes2 {i j} (n : i ≠ j) (u) : 0 ≤ ip ψ (EE i u u (ψ - ∑ r ∈ range M, EE j (φ r) (φ r) ψ)) := by
  obtain ⟨v, e⟩ := EE_f u
  --> v : ↥(DS X)
  --> e : ∀ (i : Fin 8) (f g : ↥(DS C8)), (ip f) ((EE i u u) g) = (ip ((EE i v u) f)) ((EE i v u) g)
  rw [e]; /-> ⊢ 0 ≤ (ip ((EE i v u) ψ)) ((EE i v u) (ψ - ∑ r ∈ range M, (EE j (φ r) (φ r)) ψ)) -/ simpa only [map_sub, map_sum, EE_c n] using bes (EE i v u ψ) φ M hS j
lemma condA (x : ℕ → ℝ) : 0 ≤ ∑ p ∈ range M, ∑ q ∈ range M, x p * x q * (7 * ga ψ (φ p) (φ q) - ∑ r ∈ range M, Ga ψ (φ p) (φ r) (φ q) (φ r)) := by
  have := sum_nonneg (s := univ) fun i _ => sum_nonneg (s := univ.erase i) fun j h => bes2 ψ φ M hS (ne_of_mem_erase h).symm (∑ p ∈ range M, x p • φ p)
  --> this : 0 ≤ ∑ i, ∑ i_1 ∈ univ.erase i, (ip ψ) ((EE i (∑ p ∈ range M, x p • φ p) (∑ p ∈ range M, x p • φ p)) (ψ - ∑ r ∈ range M, (EE i_1 (φ r) (φ r)) ψ))
  simp only [EE_l] at this; simp only [sc8 (range M), ← mul_sum] at this
  --> this : 0 ≤ ∑ x_1 ∈ range M, ∑ x_2 ∈ range M, x x_1 * x x_2 * ∑ i, ∑ i_1 ∈ univ.erase i, (ip ψ) ((EE i (φ x_1) (φ x_2)) …)
  simp only [map_sub, map_sum, sum_sub_distrib, c7, sc8 (range M), ← mul_sum] at this; /-> this : 0 ≤ ∑ x_1 ∈ range M, ∑ x_2 ∈ range M, x x_1 * x x_2 * (7 * ∑ i, (ip ψ) ((EE i (φ x_1) (φ x_2)) ψ) - ∑ a ∈ range M, ∑ i, ∑ i_1 ∈ univ.erase i, (ip ψ) ((EE i (φ x_1) (φ x_2)) ((EE i_1 (φ a) (φ a)) ψ))) -/ exact this
lemma condQ (h1 : ip ψ ψ = 1) : 0 ≤ 56 - 14 * ∑ p ∈ range M, ga ψ (φ p) (φ p) + ∑ r ∈ range M, ∑ p ∈ range M, Ga ψ (φ p) (φ r) (φ p) (φ r) := by
  have k {i j} (n : i ≠ j) : 0 ≤ ip ψ ((ψ - ∑ r ∈ range M, EE j (φ r) (φ r) ψ) - ∑ p ∈ range M, EE i (φ p) (φ p) (ψ - ∑ r ∈ range M, EE j (φ r) (φ r) ψ)) := by
    obtain ⟨_, u, e⟩ := condA0 φ M i hS
    --> u : Fin w✝ → ↥(DS X)
    --> e : ∀ (f g : ↥(DS C8)), (ip f) (g - ∑ r ∈ range M, (EE i (φ r) (φ r)) g) = (ip (f - ∑ r ∈ range M, (EE i (φ r) (φ r)) f)) (g - ∑ r ∈ range M, (EE i (φ r) (φ r)) g) + ∑ k, (ip f) ((EE i (u k) (u k)) g)
    rw [e]; refine add_nonneg ?_ (sum_nonneg fun k _ => bes2 ψ φ M hS n _)
    --> ⊢ 0 ≤ (ip (ψ - ∑ r ∈ range M, (EE i (φ r) (φ r)) ψ)) (… - ∑ r ∈ range M, (EE i (φ r) (φ r)) …)
    refine (bes (ψ - ∑ r ∈ range M, EE i (φ r) (φ r) ψ) φ M hS j).trans_eq (congrArg _ ?_)
    --> ⊢ ψ - ∑ r ∈ range M, (EE i (φ r) (φ r)) ψ - ∑ r ∈ range M, (EE j (φ r) (φ r)) … = … - …
    simp only [map_sub, map_sum, EE_c n, sum_sub_distrib]; rw [sum_comm]; /-> ⊢ … - (∑ x ∈ range M, (EE j (φ x) (φ x)) ψ - ∑ y ∈ range M, ∑ x ∈ range M, (EE j (φ x) (φ x)) ((EE i (φ y) (φ y)) ψ)) = ψ - ∑ x ∈ range M, (EE j (φ x) (φ x)) ψ - (∑ r ∈ range M, (EE i (φ r) (φ r)) ψ - ∑ x ∈ range M, ∑ x_1 ∈ range M, (EE j (φ x_1) (φ x_1)) ((EE i (φ x) (φ x)) ψ)) -/ abel
  have := sum_nonneg (s := univ) fun i _ => sum_nonneg (s := univ.erase i) fun j h => k (ne_of_mem_erase h).symm
  --> this : 0 ≤ ∑ i, ∑ i_1 ∈ univ.erase i, (ip ψ) (ψ - ∑ r ∈ range M, (EE i_1 (φ r) (φ r)) ψ - ∑ p ∈ range M, (EE i (φ p) (φ p)) (ψ - ∑ r ∈ range M, (EE i_1 (φ r) (φ r)) ψ))
  simp only [map_sub, map_sum, sum_sub_distrib, c7, sc8 (range M), ← mul_sum] at this
  --> this : 0 ≤ 7 * ∑ x, (ip ψ) ψ - ∑ a ∈ range M, ∑ i, ∑ i ∈ univ.erase i, (ip ψ) ((EE i (φ a) (φ a)) ψ) - (7 * ∑ a ∈ range M, ∑ i, (ip ψ) ((EE i (φ a) (φ a)) ψ) - ∑ x ∈ range M, ∑ a ∈ range M, ∑ i, ∑ i_1 ∈ univ.erase i, (ip ψ) ((EE i (φ x) (φ x)) ((EE i_1 (φ a) (φ a)) ψ)))
  rw [sum_comm]; simp only [ga, Ga, sum_erase_eq_sub (mem_univ _), sum_sub_distrib, sum_const, nsmul_eq_mul, ← mul_sum, h1, card_univ, Fintype.card_fin] at this ⊢
  --> this : 0 ≤ 7 * (↑8 * 1) - (↑8 * ∑ i ∈ range M, ∑ i_1, (ip ψ) ((EE i_1 (φ i) (φ i)) ψ) - ∑ x ∈ range M, ∑ i, (ip ψ) ((EE i (φ x) (φ x)) ψ)) - (… - (∑ x ∈ range M, ∑ x_1 ∈ range M, ∑ x_2, ∑ i, (ip ψ) ((EE x_2 (φ x) (φ x)) ((EE i (φ x_1) (φ x_1)) ψ)) - ∑ x ∈ range M, ∑ x_1 ∈ range M, ∑ x_2, (ip ψ) ((EE x_2 (φ x) (φ x)) ((EE x_2 (φ x_1) (φ x_1)) ψ))))
  --> ⊢ 0 ≤ 56 - 14 * ∑ p ∈ range M, ∑ i, (ip ψ) ((EE i (φ p) (φ p)) ψ) + (∑ x ∈ range M, ∑ x_1 ∈ range M, ∑ x_2, ∑ j, (ip ψ) ((EE x_2 (φ x) (φ x)) ((EE j (φ x_1) (φ x_1)) ψ)) - ∑ x ∈ range M, ∑ x_1 ∈ range M, ∑ x_2, (ip ψ) ((EE x_2 (φ x) (φ x)) ((EE x_2 (φ x_1) (φ x_1)) ψ)))
  push_cast at this; /-> this : 0 ≤ 7 * (8 * 1) - (8 * … - …) - … -/ linarith
omit hS in
def KK (Z T : ℕ → ℕ → ℕ → ℕ → ℝ) (A : ℕ → ℕ → ℝ) (μ : ℝ) (a b c d : ℕ) := Z c a b d - T c a b d - 2 * T d a b c + (if b = d then (if a = c then μ else 0) - A a c else 0)
theorem sos (h1 : ip ψ ψ = 1) (hp : Pa ψ) {Z : Option (ℕ × ℕ) → _ → ℝ} {T : ℕ × ℕ → _ → ℝ} {A : ℕ → ℕ → ℝ} {μ : ℝ} (hZ : Fac Z) (hT : Fac T) (hA : Fac A) (hμ : 0 ≤ μ) :
    -Z none none - 56 * μ ≤ ∑ q ∈ range M, ∑ s ∈ range M, (2 * Z none (some (q, s)) + 7 * A q s - (if q = s then 14 * μ else 0) + ∑ p ∈ range M, ∑ r ∈ range M, (Z (some (p, q)) (some (r, s)) + 3 * T (p, q) (r, s)) * ip (φ p) (φ r)) * ga ψ (φ q) (φ s)
     + ∑ a ∈ range M, ∑ b ∈ range M, ∑ c ∈ range M, ∑ d ∈ range M, KK (fun a b c d => Z (some (a, b)) (some (c, d))) (fun a b c d => T (a, b) (c, d)) A μ a b c d * Ga ψ (φ a) (φ b) (φ c) (φ d) := by
  have t := hT.pair _ _ (condT ψ φ (range M ×ˢ range M) hp)
  --> t : 0 ≤ ∑ a ∈ range M ×ˢ range M, ∑ b ∈ range M ×ˢ range M, T a b * (3 * ((ip (φ a.1)) (φ b.1) * ga ψ (φ a.2) (φ b.2)) - Ga ψ (φ a.2) (φ b.1) (φ a.1) (φ b.2) - 2 * Ga ψ (φ a.2) (φ b.1) (φ b.2) (φ a.1))
  have a := hA.pair _ _ (condA ψ φ M hS)
  --> a : 0 ≤ ∑ a ∈ range M, ∑ b ∈ range M, A a b * (7 * ga ψ (φ a) (φ b) - ∑ r ∈ range M, Ga ψ (φ a) (φ r) (φ b) (φ r))
  have q := mul_nonneg hμ (condQ ψ φ M hS h1)
  --> q : 0 ≤ μ * (56 - 14 * ∑ p ∈ range M, ga ψ (φ p) (φ p) + ∑ r ∈ range M, ∑ p ∈ range M, Ga ψ (φ p) (φ r) (φ p) (φ r))
  obtain ⟨n, L, e⟩ := hZ
  --> n : ℕ;  L : Fin n → Option (ℕ × ℕ) → ℝ;  e : ∀ (a b : Option (ℕ × ℕ)), Z a b = ∑ k, L k a * L k b
  have g := sum_nonneg (s := univ) fun k _ => condG ψ φ (range M ×ˢ range M) (fun a => L k (some a)) (L k none)
  --> g : 0 ≤ ∑ i, (L i none * L i none + 2 * ∑ a ∈ range M ×ˢ range M, L i none * L i (some a) * ga ψ (φ a.1) (φ a.2) + ∑ a ∈ range M ×ˢ range M, ∑ b ∈ range M ×ˢ range M, L i (some a) * L i (some b) * ((ip (φ a.1)) (φ b.1) * ga ψ (φ a.2) (φ b.2) + Ga ψ (φ a.2) (φ b.1) (φ a.1) (φ b.2)))
  simp only [sum_add_distrib, ← mul_sum _ _ (2:ℝ), sum_comm (s := (univ : Finset (Fin n))), ← sum_mul, ← e] at g
  --> g : 0 ≤ Z none none + 2 * ∑ x ∈ range M ×ˢ range M, Z none (some x) * ga ψ (φ x.1) (φ x.2) + ∑ x ∈ range M ×ˢ range M, ∑ x_1 ∈ range M ×ˢ range M, Z (some x) (some x_1) * ((ip (φ x.1)) (φ x_1.1) * ga ψ (φ x.2) (φ x_1.2) + Ga ψ (φ x.2) (φ x_1.1) (φ x.1) (φ x_1.2))
  simp only [sum_product] at g t
  --> g : 0 ≤ Z none none + 2 * ∑ x ∈ range M, ∑ x_1 ∈ range M, Z none (some (x, x_1)) * ga ψ (φ x) (φ x_1) + ∑ x ∈ range M, ∑ x_1 ∈ range M, ∑ x_2 ∈ range M, ∑ x_3 ∈ range M, Z (some (x, x_1)) (some (x_2, x_3)) * ((ip (φ x)) (φ x_2) * ga ψ (φ x_1) (φ x_3) + Ga ψ (φ x_1) (φ x_2) (φ x) (φ x_3))
  --> t : 0 ≤ ∑ x ∈ range M, ∑ x_1 ∈ range M, ∑ x_2 ∈ range M, ∑ x_3 ∈ range M, T (x, x_1) (x_2, x_3) * (3 * ((ip (φ x)) (φ x_2) * ga ψ (φ x_1) (φ x_3)) - Ga ψ (φ x_1) (φ x_2) (φ x) (φ x_3) - 2 * Ga ψ (φ x_1) (φ x_2) (φ x_3) (φ x))
  rw [sum_comm] at q
  --> q : 0 ≤ μ * (… + ∑ y ∈ range M, ∑ x ∈ range M, Ga ψ (φ y) (φ x) (φ y) (φ x))
  have r1 (f : ℕ → ℕ → ℕ → ℕ → ℝ) : S4 M f = S4 M fun p q r s => f q s p r := by rw [S4b, S4a, S4c]
  have r2 (f : ℕ → ℕ → ℕ → ℕ → ℝ) : S4 M f = S4 M fun p q r s => f q r p s := by rw [S4b, S4a]
  have r3 (f : ℕ → ℕ → ℕ → ℕ → ℝ) : S4 M f = S4 M fun p q r s => f q r s p := by rw [S4c, S4b, S4a]
  have e1 := r1 fun q s p r => (Z (some (p, q)) (some (r, s)) + 3 * T (p, q) (r, s)) * ip (φ p) (φ r) * ga ψ (φ q) (φ s)
  --> e1 : (S4 M fun q s p r => (Z (some (p, q)) (some (r, s)) + 3 * T (p, q) (r, s)) * (ip (φ p)) (φ r) * ga ψ (φ q) (φ s)) = S4 M fun p q r s => (Z (some (p, q)) (some (r, s)) + 3 * T (p, q) (r, s)) * (ip (φ p)) (φ r) * ga ψ (φ q) (φ s)
  have e2 := r2 fun a b c d => (Z (some (c, a)) (some (b, d)) - T (c, a) (b, d)) * Ga ψ (φ a) (φ b) (φ c) (φ d)
  --> e2 : (S4 M fun a b c d => (Z (some (c, a)) (some (b, d)) - T (c, a) (b, d)) * Ga ψ (φ a) (φ b) (φ c) (φ d)) = S4 M fun p q r s => (Z (some (p, q)) (some (r, s)) - T (p, q) (r, s)) * Ga ψ (φ q) (φ r) (φ p) (φ s)
  have e3 := r3 fun a b c d => T (d, a) (b, c) * Ga ψ (φ a) (φ b) (φ c) (φ d)
  --> e3 : (S4 M fun a b c d => T (d, a) (b, c) * Ga ψ (φ a) (φ b) (φ c) (φ d)) = S4 M fun p q r s => T (p, q) (r, s) * Ga ψ (φ q) (φ r) (φ s) (φ p)
  have e4 : ∑ a ∈ range M, ∑ b ∈ range M, ∑ c ∈ range M, A a c * Ga ψ (φ a) (φ b) (φ c) (φ b) = _ := sum_congr rfl fun _ _ => sum_comm
  --> e4 : ∑ a ∈ range M, ∑ b ∈ range M, ∑ c ∈ range M, A a c * Ga ψ (φ a) (φ b) (φ c) (φ b) = ∑ x ∈ range M, ∑ y ∈ range M, ∑ x_1 ∈ range M, A x y * Ga ψ (φ x) (φ x_1) (φ y) (φ x_1)
  simp +contextual only [S4, KK, add_mul, sub_mul, mul_add, mul_sub, sum_mul, ite_mul, zero_mul, sum_add_distrib, sum_sub_distrib, sum_ite_eq, if_true, mul_assoc] at *
  --> a : 0 ≤ ∑ x ∈ range M, ∑ x_1 ∈ range M, A x x_1 * (7 * ga ψ (φ x) (φ x_1)) - ∑ x ∈ range M, ∑ x_1 ∈ range M, A x x_1 * ∑ r ∈ range M, Ga ψ (φ x) (φ r) (φ x_1) (φ r)
  --> q : 0 ≤ μ * 56 - μ * (14 * ∑ p ∈ range M, ga ψ (φ p) (φ p)) + μ * …
  --> g : 0 ≤ … + (∑ x ∈ range M, ∑ x_1 ∈ range M, ∑ x_2 ∈ range M, ∑ x_3 ∈ range M, Z (some (x, x_1)) (some (x_2, x_3)) * ((ip (φ x)) (φ x_2) * ga ψ (φ x_1) (φ x_3)) + ∑ x ∈ range M, ∑ x_1 ∈ range M, ∑ x_2 ∈ range M, ∑ x_3 ∈ range M, Z (some (x, x_1)) (some (x_2, x_3)) * Ga ψ (φ x_1) (φ x_2) (φ x) (φ x_3))
  --> t : 0 ≤ ∑ x ∈ range M, ∑ x_1 ∈ range M, ∑ x_2 ∈ range M, ∑ x_3 ∈ range M, T (x, x_1) (x_2, x_3) * (3 * …) - ∑ x ∈ range M, ∑ x_1 ∈ range M, ∑ x_2 ∈ range M, ∑ x_3 ∈ range M, T (x, x_1) (x_2, x_3) * Ga ψ (φ x_1) (φ x_2) (φ x) (φ x_3) - ∑ x ∈ range M, ∑ x_1 ∈ range M, ∑ x_2 ∈ range M, ∑ x_3 ∈ range M, T (x, x_1) (x_2, x_3) * (2 * Ga ψ (φ x_1) (φ x_2) (φ x_3) (φ x))
  --> r1 : ∀ (f : ℕ → ℕ → ℕ → ℕ → ℝ), ∑ a ∈ range M, ∑ b ∈ range M, ∑ c ∈ range M, ∑ d ∈ range M, f a b c d = ∑ x ∈ range M, ∑ x_1 ∈ range M, ∑ x_2 ∈ range M, ∑ x_3 ∈ range M, f x_1 x_3 x x_2
  --> r2 : ∀ (f : ℕ → ℕ → ℕ → ℕ → ℝ), ∑ a ∈ range M, ∑ b ∈ range M, ∑ c ∈ range M, ∑ d ∈ range M, f a b c d = ∑ x ∈ range M, ∑ x_1 ∈ range M, ∑ x_2 ∈ range M, ∑ x_3 ∈ range M, f x_1 x_2 x x_3
  --> r3 : ∀ (f : ℕ → ℕ → ℕ → ℕ → ℝ), ∑ a ∈ range M, ∑ b ∈ range M, ∑ c ∈ range M, ∑ d ∈ range M, f a b c d = ∑ x ∈ range M, ∑ x_1 ∈ range M, ∑ x_2 ∈ range M, ∑ x_3 ∈ range M, f x_1 x_2 x_3 x
  --> e3 : ∑ x ∈ range M, ∑ x_1 ∈ range M, ∑ x_2 ∈ range M, ∑ x_3 ∈ range M, T (x_3, x) (x_1, x_2) * Ga ψ (φ x) (φ x_1) (φ x_2) (φ x_3) = ∑ x ∈ range M, ∑ x_1 ∈ range M, ∑ x_2 ∈ range M, ∑ x_3 ∈ range M, T (x, x_1) (x_2, x_3) * Ga ψ (φ x_1) (φ x_2) (φ x_3) (φ x)
  --> ⊢ (long)
  have l2 (a b : ℝ) : a * (2 * b) = a * b + a * b := by ring
  have l3 (a b : ℝ) : a * (3 * b) = a * b + a * b + a * b := by ring
  simp only [l2, l3, sum_add_distrib] at t
  simp only [mul_left_comm (A _ _) 7] at a
  --> a : 0 ≤ ∑ x ∈ range M, ∑ x_1 ∈ range M, 7 * (A x x_1 * ga ψ (φ x) (φ x_1)) - …  ⊢ (long)
  simp only [← mul_sum] at a e1 e4 ⊢
  --> a : 0 ≤ 7 * ∑ i ∈ range M, ∑ i_1 ∈ range M, A i i_1 * ga ψ (φ i) (φ i_1) - …
  --> e4 : … = ∑ x ∈ range M, ∑ x_1 ∈ range M, A x x_1 * ∑ i ∈ range M, Ga ψ (φ x) (φ i) (φ x_1) (φ i)
  --> ⊢ (long)
  linarith
end
end

end SM
section SO
open MeasureTheory Finset Function
noncomputable section
def NS : Submodule ℝ (DS X) where
  carrier := {f | N1 f.1}
  add_mem' := N1.add
  zero_mem' := N1.z
  smul_mem' c _ h := N1.c h c
lemma nsn (f : NS) : N1 f.1.1 := f.2
def Dk (k : Fin 3) : NS →ₗ[ℝ] DS X := ⟨⟨fun f => ⟨_, (nsn f).dd (ee k)⟩, fun f g => Subtype.ext (DD_add (nsn f).df (nsn g).df _)⟩, fun c f => Subtype.ext (DD_c (nsn f).df c _)⟩
def Mu {U : X → ℝ} (h : Bd U) : DS X →ₗ[ℝ] DS X := ⟨⟨fun f => ⟨_, h.dec f.2⟩, fun f g => by ext; simp [mul_add]⟩, fun c f => by ext; simp; /-> x✝ : X  ⊢ U x✝ * (c * ↑f x✝) = c * (U x✝ * ↑f x✝) -/ ring⟩
lemma Mu_s {U} (h : Bd U) (f g : DS X) : ip (Mu h f) g = ip (Mu h g) f := congrArg (integral volume) (funext fun x => mul_right_comm (U x) (f.1 x) (g.1 x))
def QF (a : ℝ) {U : X → ℝ} (h : Bd U) (Z : ℝ) : NS →ₗ[ℝ] NS →ₗ[ℝ] ℝ :=
  a • ((9/4:ℝ) • ip.compl₁₂ NS.subtype NS.subtype + ∑ k, ip.compl₁₂ (Dk k) (Dk k)) + (-Z) • ip.compl₁₂ (Mu h ∘ₗ NS.subtype) NS.subtype
lemma QF_v (a) {U} (h : Bd U) (Z f g) : QF a h Z f g = a * (9/4 * ip f.1 g.1 + ∑ k, ip (Dk k f) (Dk k g)) + -Z * ip (Mu h f.1) g.1 := by
  simp only [QF, Fin.sum_univ_three]; /-> ⊢ ((a • ((9 / 4) • ip.compl₁₂ NS.subtype NS.subtype + (ip.compl₁₂ (Dk 0) (Dk 0) + ip.compl₁₂ (Dk 1) (Dk 1) + ip.compl₁₂ (Dk 2) (Dk 2))) + -Z • ip.compl₁₂ (Mu h ∘ₗ NS.subtype) NS.subtype) f) g = a * (9 / 4 * (ip ↑f) ↑g + ((ip ((Dk 0) f)) ((Dk 0) g) + (ip ((Dk 1) f)) ((Dk 1) g) + (ip ((Dk 2) f)) ((Dk 2) g))) + -Z * (ip ((Mu h) ↑f)) ↑g -/ rfl
attribute [irreducible] QF
lemma lehm {W ι : Type} [Fintype ι] [AddCommGroup W] [Module ℝ W] (q : W →ₗ[ℝ] W →ₗ[ℝ] ℝ) (qs : ∀ u v, q u v = q v u) (l : W →ₗ[ℝ] ι → ℝ) (h : ∀ u, l u = 0 → 0 ≤ q u u)
    {d} (hd : Fintype.card ι = d) (χ : ℕ → W) (p : PS d fun i j => -q (χ i) (χ j) - if i = j then 1 else 0) (u) : -∑ i ∈ range d, q (χ i) u ^ 2 ≤ q u u := by
  let c := Fintype.linearCombination ℝ fun i : Fin d => χ i
  have n (x) : q (c x) (c x) + ∑ i, x i ^ 2 ≤ 0 := by
    have := p fun i => if h : i < d then x ⟨i, h⟩ else 0
    --> this : 0 ≤ ∑ i ∈ range d, ∑ j ∈ range d, (if h : i < d then x ⟨i, h⟩ else 0) * (fun i j => -(q (χ i)) (χ j) - if i = j then 1 else 0) i j * if h : j < d then x ⟨j, h⟩ else 0
    simp [sum_range, mul_sub, sub_mul, Fin.val_inj, mul_right_comm _ (q _ _)] at this
    --> this : ∑ x_1, x x_1 * x x_1 ≤ -∑ x_1, ∑ x_2, x x_1 * x x_2 * (q (χ ↑x_1)) (χ ↑x_2)
    simp only [c, Fintype.linearCombination_apply, bss, pow_two]
    --> ⊢ ∑ a, ∑ b, x a * x b * (q (χ ↑a)) (χ ↑b) + ∑ x_1, x x_1 * x x_1 ≤ 0
    simp only [mul_comm, mul_left_comm, mul_assoc] at this ⊢; /-> this : ∑ x_1, x x_1 * x x_1 ≤ -∑ x_1, ∑ x_2, x x_1 * (x x_2 * (q (χ ↑x_1)) (χ ↑x_2))  ⊢ ∑ x_1, ∑ x_2, x x_1 * (x x_2 * (q (χ ↑x_1)) (χ ↑x_2)) + ∑ x_1, x x_1 * x x_1 ≤ 0 -/ linarith
  have : Injective (l ∘ₗ c) := (injective_iff_map_eq_zero _).2 fun x e => funext fun i => by
    --> x : Fin d → ℝ;  e : (l ∘ₗ c) x = 0;  i : Fin d  ⊢ x i = 0 i
    have := single_le_sum (f := fun i => x i ^ 2) (fun _ _ => sq_nonneg _) (mem_univ i)
    --> this : x i ^ 2 ≤ ∑ x_1, x x_1 ^ 2
    exact (sq_nonpos_iff _).1 (by linarith [n x, h (c x) e])
  obtain ⟨x, e⟩ := (LinearMap.injective_iff_surjective_of_finrank_eq_finrank (by simp [hd])).1 this (l u)
  --> x : Fin d → ℝ;  e : (l ∘ₗ c) x = l u
  have a := h (u - c x) (by rw [map_sub, ← e]; /-> ⊢ (l ∘ₗ c) x - l (c x) = 0 -/ simp)
  --> a : 0 ≤ (q (u - c x)) (u - c x)
  simp only [map_sub, LinearMap.sub_apply, qs u (c x)] at a
  --> a : 0 ≤ (q u) u - (q (c x)) u - ((q (c x)) u - (q (c x)) (c x))
  have b : 0 ≤ ∑ i, (x i + q (χ i) u) ^ 2 := by positivity
  simp only [add_sq, sum_add_distrib, mul_assoc, ← mul_sum] at b
  --> b : 0 ≤ ∑ x_1, x x_1 ^ 2 + 2 * ∑ i, x i * (q (χ ↑i)) u + ∑ x, (q (χ ↑x)) u ^ 2
  have : q (c x) u = ∑ i, x i * q (χ i) u := by simp [c, Fintype.linearCombination_apply]
  rw [sum_range]; /-> ⊢ -∑ i, (q (χ ↑i)) u ^ 2 ≤ (q u) u -/ linarith [n x]
lemma hyd2 {U V} (hU : Maj U) (hm : ∀ x, rr x ≠ 0 → U x ≤ 1.001 * (rr x)⁻¹ + 0.004) (h : Bd V) (R : X) (e : ∀ x, V x = U (x - R)) (n d : ℕ) (hd : (Hy.S n).card = d) (a Z : ℝ) (hZ : 0 < Z) (ha : 1.001 * Z / (3 * (n + 1)) + 0.002 * Z ≤ a)
    (χ : ℕ → NS) (p : PS d fun i j => -QF a h Z (χ i) (χ j) - if i = j then 1 else 0) (u) : -∑ i ∈ range d, QF a h Z (χ i) u ^ 2 ≤ QF a h Z u u := by
  obtain ⟨g, gi, H⟩ := Hy.hyd n
  --> g : ↥(Hy.S n) → X → ℝ;  gi : ∀ (i : ↥(Hy.S n)), Integrable (g i) volume
  --> H : ∀ (f : X → ℝ) (a : ℝ), N1 f → HI (fun x => (rr x)⁻¹ * f x ^ 2) a → (∀ (i : ↥(Hy.S n)), ∫ (x : X), g i x * f x = 0) → 3 * (↑n + 1) * a ≤ (9 / 4 * ∫ (x : X), f x ^ 2) + ∑ k, ∫ (x : X), DD (ee k) f x ^ 2
  have I (i) (f : NS) : Integrable (fun x => g i x * f.1.1 (x + R)) := ((nsn f).d.b.comp (measurable_add_const R)).int' (gi i)
  refine lehm (ι := Hy.S n) (QF a h Z) (fun f g => by simp only [QF_v, ip_s (Dk _ f), ip_s f.1]; rw [Mu_s h f.1])
    ⟨⟨fun (f : NS) (i : Hy.S n) => ∫ x, g i x * f.1.1 (x + R), fun f g => funext fun i => by simpa [mul_add] using integral_add (I i f) (I i g)⟩, fun c f => by ext; simp [mul_left_comm _ c, integral_const_mul]⟩ (fun f z => ?_) ((Fintype.card_coe _).trans hd) χ (by intro x; convert p x using 6) u
  --> f : ↥NS
  --> z : { toFun := fun f i => ∫ (x : X), g i x * ↑↑f (x + R), map_add' := ⋯, map_smul' := ⋯ } f = 0
  --> ⊢ 0 ≤ ((QF a h Z) f) f
  have N := nsn f
  --> N : N1 ↑↑f
  obtain ⟨A, b, c⟩ := coul hU N (fun x => x - R) (by fun_prop) ee (fun k x t => by unfold ee; /-> k : Fin 3;  x : X;  t : ℝ  ⊢ x + t • Pi.single k 1 - R = x - R + t • Pi.single k 1 -/ abel)
  --> A : ℝ;  b : HI (fun x => (rr (x - R))⁻¹ * ↑↑f x ^ 2) A
  --> c : A ≤ (∫ (x : X), U (x - R) * ↑↑f x ^ 2) + 4e-6 * ∑ k, ∫ (x : X), DD (ee k) (↑↑f) x ^ 2
  have de (v) : DD v (fun x => f.1.1 (x + R)) = fun x => DD v f.1.1 (x + R) := by funext x; /-> x : X  ⊢ DD v (fun x => ↑↑f (x + R)) x = DD v (↑↑f) (x + R) -/ simp only [DD, fderiv_comp_add_right]
  have dt {f : X → ℝ} (h : Dec f) : Dec fun x => f (x + R) := ⟨h.b.comp (measurable_add_const R), h.i.comp_add_right R⟩
  have := H (fun x => f.1.1 (x + R)) A ⟨N.df.comp (by fun_prop), dt N.d, fun v => by rw [de]; /-> v : X  ⊢ Dec fun x => DD v (↑↑f) (x + R) -/ exact dt (N.dd v)⟩
    ⟨by have := b.i.comp_add_right R; simp only [add_sub_cancel_right] at this; exact this, by rw [← b.e]; symm; rw [← integral_add_right_eq_self _ R]; simp⟩ (fun i => congrFun z i)
  --> this : 3 * (↑n + 1) * A ≤ (9 / 4 * ∫ (x : X), ↑↑f (x + R) ^ 2) + ∑ k, ∫ (x : X), DD (ee k) (fun x => ↑↑f (x + R)) x ^ 2
  simp only [de, integral_add_right_eq_self (fun x => f.1.1 x ^ 2), fun v => integral_add_right_eq_self (μ := volume) (fun x => DD v f.1.1 x ^ 2) R] at this
  --> this : 3 * (↑n + 1) * A ≤ 9 / 4 * ∫ (x : X), ↑↑f x ^ 2 ∂volume + ∑ x, ∫ (x_1 : X), DD (ee x) (↑↑f) x_1 ^ 2
  simp only [pow_two, ← e, ← mul_assoc] at this c
  --> this : 3 * (↑n + 1) * A ≤ 9 / 4 * ∫ (x : X), ↑↑f x * ↑↑f x ∂volume + ∑ x, ∫ (x_1 : X), DD (ee x) (↑↑f) x_1 * DD (ee x) (↑↑f) x_1
  --> c : A ≤ (∫ (x : X), V x * ↑↑f x * ↑↑f x) + 4e-6 * ∑ x, ∫ (x_1 : X), DD (ee x) (↑↑f) x_1 * DD (ee x) (↑↑f) x_1
  replace this : 3 * (n + 1) * A ≤ 9/4 * ip f.1 f.1 + ∑ k, ip (Dk k f) (Dk k f) := by simpa only [ip_eq, Dk, LinearMap.coe_mk, AddHom.coe_mk] using this
  replace c : A ≤ ip (Mu h f.1) f.1 + 4e-6 * ∑ k, ip (Dk k f) (Dk k f) := by simpa only [ip_eq, Mu, Dk, LinearMap.coe_mk, AddHom.coe_mk] using c
  have t : 0 ≤ ∑ k, ip (Dk k f) (Dk k f) := sum_nonneg fun _ _ => ip_nn _
  have s := ip_nn f.1
  --> s : 0 ≤ (ip ↑f) ↑f
  rw [← le_div_iff₀' (by positivity)] at this
  --> this : A ≤ (9 / 4 * (ip ↑f) ↑f + ∑ k, (ip ((Dk k) f)) ((Dk k) f)) / (3 * (↑n + 1))
  have w := mul_le_mul_of_nonneg_right ha (show 0 ≤ 9/4 * ip f.1 f.1 + ∑ k, ip (Dk k f) (Dk k f) by positivity)
  --> w : (1.001 * Z / (3 * (↑n + 1)) + 2e-3 * Z) * (9 / 4 * (ip ↑f) ↑f + ∑ k, (ip ((Dk k) f)) ((Dk k) f)) ≤ a * (9 / 4 * (ip ↑f) ↑f + ∑ k, (ip ((Dk k) f)) ((Dk k) f))
  have cc : ip (Mu h f.1) f.1 ≤ 1.001 * A + 0.004 * ip f.1 f.1 := ((dsd (Mu h f.1)).mul N.d).hi.ale ((b.c 1.001).add ((N.d.mul N.d).hi.c 0.004)) (by
    --> ⊢ ∀ᵐ (x : X), ↑((Mu h) ↑f) x * ↑↑f x ≤ 1.001 * ((rr (x - R))⁻¹ * ↑↑f x ^ 2) + 4e-3 * (↑↑f x * ↑↑f x)
    filter_upwards [(measurePreserving_sub_right volume R).quasiMeasurePreserving.ae ae_rr] with x hx
    --> x : X;  hx : rr (x - R) ≠ 0
    change V x * f.1.1 x * _ ≤ _
    --> ⊢ V x * ↑↑f x * ↑↑f x ≤ 1.001 * ((rr (x - R))⁻¹ * ↑↑f x ^ 2) + 4e-3 * (↑↑f x * ↑↑f x)
    rw [e]; /-> ⊢ U (x - R) * ↑↑f x * ↑↑f x ≤ 1.001 * ((rr (x - R))⁻¹ * ↑↑f x ^ 2) + 4e-3 * (↑↑f x * ↑↑f x) -/ linarith [mul_le_mul_of_nonneg_right (hm _ hx) (sq_nonneg (f.1.1 x))])
  rw [QF_v]; simp only [div_eq_mul_inv _ (3 * ((n:ℝ)+1))] at this w; generalize (3 * ((n:ℝ)+1))⁻¹ = y at this w
  --> y : ℝ;  this : A ≤ (9 / 4 * (ip ↑f) ↑f + ∑ k, (ip ((Dk k) f)) ((Dk k) f)) * y
  --> w : (1.001 * Z * y + 2e-3 * Z) * … ≤ …
  --> ⊢ 0 ≤ a * (9 / 4 * (ip ↑f) ↑f + ∑ k, (ip ((Dk k) f)) ((Dk k) f)) + -Z * (ip ((Mu h) ↑f)) ↑f
  linarith [mul_le_mul_of_nonneg_left this hZ.le, mul_le_mul_of_nonneg_left cc hZ.le, mul_nonneg hZ.le s, mul_nonneg hZ.le t]
def RB : X := ![0, 0, 2.874]
def d1 (e : ℝ) (f : X → ℝ) (x : X) := 1/2 * ∑ k, DD (ee k) f x ^ 2 + -7 * ((rr (x - 0))⁻¹ * f x ^ 2) + -2 * ((rr (x - RB))⁻¹ * f x ^ 2) + e * f x ^ 2
lemma q_le {U V W} (hU : Maj U) (h : Bd V) (k : Bd W) (e : ∀ x, V x = U (x - 0)) (e' : ∀ x, W x = U (x - RB)) (d : ℝ) (f : NS) :
    QF 0.355 h 7 f f + QF 0.14496 k 2 f f + d * ip f.1 f.1 ≤ ∫ x, d1 (1.12491 + d) f.1.1 x := by
  have N := nsn f
  --> N : N1 ↑↑f
  have C (R) := coul hU N (fun x => x - R) (by fun_prop) ee (fun k x t => by unfold ee; /-> R : X;  k : Fin 3;  x : X;  t : ℝ  ⊢ x + t • Pi.single k 1 - R = x - R + t • Pi.single k 1 -/ abel)
  --> C : ∀ (R : X), ∃ a, HI (fun x => (rr (x - R))⁻¹ * ↑↑f x ^ 2) a ∧ a ≤ (∫ (x : X), U (x - R) * ↑↑f x ^ 2) + 4e-6 * ∑ k, ∫ (x : X), DD (ee k) (↑↑f) x ^ 2
  obtain ⟨A, a, a'⟩ := C 0; obtain ⟨B, b, b'⟩ := C RB
  --> A : ℝ;  a : HI (fun x => (rr (x - 0))⁻¹ * ↑↑f x ^ 2) A
  --> a' : A ≤ (∫ (x : X), U (x - 0) * ↑↑f x ^ 2) + 4e-6 * ∑ k, ∫ (x : X), DD (ee k) (↑↑f) x ^ 2;  B : ℝ
  --> b : HI (fun x => (rr (x - RB))⁻¹ * ↑↑f x ^ 2) B
  --> b' : B ≤ (∫ (x : X), U (x - RB) * ↑↑f x ^ 2) + 4e-6 * ∑ k, ∫ (x : X), DD (ee k) (↑↑f) x ^ 2
  unfold d1; rw [(((((HI.sum univ fun k _ => (N.dd (ee k)).sq.hi).c _).add (a.c _)).add (b.c _)).add (N.d.sq.hi.c _)).e]
  --> ⊢ … ≤ (1 / 2 * ∑ i, ∫ (x : X), DD (ee i) (↑↑f) x ^ 2) + -7 * A + -2 * B + (1.12491 + d) * ∫ (x : X), ↑↑f x ^ 2
  have t : 0 ≤ ∑ k, ip (Dk k f) (Dk k f) := sum_nonneg fun _ _ => ip_nn _
  have s := ip_nn f.1
  --> s : 0 ≤ (ip ↑f) ↑f
  simp only [QF_v, ip_eq, Mu, Dk, LinearMap.coe_mk, AddHom.coe_mk, e, e', pow_two, mul_assoc] at *; linarith
lemma resid (q : NS →ₗ[ℝ] NS →ₗ[ℝ] ℝ) (qs : ∀ u v, q u v = q v u) (F Q : ℕ → DS X) (Y : ℕ → NS) (hQ : ∀ i u, q (Y i) u = ip (Q i) u.1) (M g : ℕ) {d : ℝ} (hd : 0 < d)
    (h : ∀ u : NS, d * ip u.1 u.1 - ∑ i ∈ range g, ip (F (M + i)) u.1 ^ 2 ≤ q u u) (K K1 : ℕ → ℕ → ℝ)
    (p : PS (M + g) fun i j => ip (Q i) (Y j).1 + 2 * (∑ k ∈ range (M + g), K i k * ((if k = j then 1 else 0) - ip (F k) (Y j).1))
      - (∑ k ∈ range g, ((if M + k = i then 1 else 0) - ip (F (M + k)) (Y i).1) * ((if M + k = j then 1 else 0) - ip (F (M + k)) (Y j).1))
      - (ip (Q i) (Q j) - 2 * (∑ k ∈ range (M + g), K i k * ip (F k) (Q j)) + ∑ k ∈ range (M + g), K i k * ∑ l ∈ range (M + g), K j l * ip (F k) (F l)) / d - if i < M ∧ j < M then K1 i j else 0) (u : NS) :
    ∑ i ∈ range M, ∑ j ∈ range M, K1 i j * (ip (F i) u.1 * ip (F j) u.1) ≤ q u u := by
  let z (i) := ip (F i) u.1
  let n := range (M + g)
  let x := ∑ i ∈ n, z i • Y i
  let a := ∑ i ∈ n, z i • Q i
  let G (i) := ∑ k ∈ n, K i k • F k
  let b := ∑ i ∈ n, z i • G i
  let S (m : ℕ → ℕ → ℝ) := ∑ i ∈ n, ∑ j ∈ n, z i * z j * m i j
  let y (k j) := (if k = j then 1 else 0) - ip (F k) (Y j).1
  have x1 : x.1 = ∑ i ∈ n, z i • (Y i).1 := by simp [x]
  have hy (k) (hk : k ∈ n) : ip (F k) (u - x).1 = ∑ j ∈ n, z j * y k j := by simp [y, x1, mul_sub, hk]; /-> ⊢ (ip (F k)) ↑u = z k -/ rfl
  have qx (u) : q x u = ip a u.1 := by simp [x, a, hQ]
  have e1 : ip a x.1 = S fun i j => ip (Q i) (Y j).1 := by rw [x1]; /-> ⊢ (ip a) (∑ i ∈ n, z i • ↑(Y i)) = S fun i j => (ip (Q i)) ↑(Y j) -/ exact bss ..
  have e2 : ip b (u - x).1 = S fun i j => ∑ k ∈ n, K i k * y k j := by
    simp +contextual only [b, G, S, LinearMap.map_sum₂, LinearMap.map_smul₂, smul_eq_mul, hy, mul_sum]
    --> ⊢ ∑ x ∈ n, ∑ x_1 ∈ n, ∑ i ∈ n, z x * (K x x_1 * (z i * y x_1 i)) = ∑ x ∈ n, ∑ x_1 ∈ n, ∑ i ∈ n, z x * z x_1 * (K x i * y i x_1)
    refine sum_congr rfl fun i _ => ?_; rw [sum_comm]; /-> i : ℕ;  x✝ : i ∈ n  ⊢ ∑ y_1 ∈ n, ∑ x ∈ n, z i * (K i x * (z y_1 * y x y_1)) = ∑ x ∈ n, ∑ i_1 ∈ n, z i * z x * (K i i_1 * y i_1 x) -/ exact sum_congr rfl fun _ _ => sum_congr rfl fun _ _ => by ring
  have e3 : ∑ i ∈ range g, ip (F (M + i)) (u - x).1 ^ 2 = S fun i j => ∑ k ∈ range g, y (M + k) i * y (M + k) j := by
    rw [sum_congr rfl fun k hk => by rw [hy _ (by simpa [n] using hk), pow_two, sum_mul_sum], sum_comm]
    --> ⊢ ∑ y_1 ∈ n, ∑ x ∈ range g, ∑ j ∈ n, z y_1 * y (M + x) y_1 * (z j * y (M + x) j) = …
    refine sum_congr rfl fun i _ => ?_; rw [sum_comm]; simp only [mul_sum]; /-> i : ℕ;  x✝ : i ∈ n  ⊢ ∑ y_1 ∈ n, ∑ x ∈ range g, z i * y (M + x) i * (z y_1 * y (M + x) y_1) = ∑ x ∈ n, ∑ i_1 ∈ range g, z i * z x * (y (M + i_1) i * y (M + i_1) x) -/ exact sum_congr rfl fun _ _ => sum_congr rfl fun _ _ => by ring
  have e4 : ip a a = S fun i j => ip (Q i) (Q j) := bss ..
  have e5 : ip b a = S fun i j => ∑ k ∈ n, K i k * ip (F k) (Q j) := by rw [bss]; /-> ⊢ ∑ a ∈ n, ∑ b ∈ n, z a * z b * (ip (G a)) (Q b) = S fun i j => ∑ k ∈ n, K i k * (ip (F k)) (Q j) -/ simp only [S, G, LinearMap.map_sum₂, LinearMap.map_smul₂, smul_eq_mul]
  have e6 : ip b b = S fun i j => ∑ k ∈ n, K i k * ∑ l ∈ n, K j l * ip (F k) (F l) := by rw [bss]; /-> ⊢ ∑ a ∈ n, ∑ b ∈ n, z a * z b * (ip (G a)) (G b) = … -/ simp only [S, G, bss, mul_sum, mul_assoc]
  have e7 : ∑ i ∈ range M, ∑ j ∈ range M, K1 i j * (z i * z j) = S fun i j => if i < M ∧ j < M then K1 i j else 0 := by
    simp [S, n, sum_range_add]; /-> ⊢ … = ∑ x ∈ range M, ∑ x_1 ∈ range M, if x < M ∧ x_1 < M then z x * z x_1 * K1 x x_1 else 0 -/ exact sum_congr rfl fun _ a => sum_congr rfl fun _ b => by rw [if_pos ⟨mem_range.1 a, mem_range.1 b⟩]; ring
  have P : 0 ≤ ip a x.1 + 2 * ip b (u - x).1 - ∑ i ∈ range g, ip (F (M + i)) (u - x).1 ^ 2 - (ip a a - 2 * ip b a + ip b b) / d - ∑ i ∈ range M, ∑ j ∈ range M, K1 i j * (z i * z j) := by
    rw [e1, e2, e3, e4, e5, e6, e7]; refine (p z).trans_eq ?_
    conv_rhs => simp only [S, mul_sum _ _ (2:ℝ), ← sum_add_distrib, ← sum_sub_distrib, sum_div]
    exact sum_congr rfl fun _ _ => sum_congr rfl fun _ _ => by simp only [n, y]; /-> x✝² : x✝³ ∈ n;  x✝ : x✝¹ ∈ n  ⊢ (long) -/ ring
  have H := h (u - x)
  --> H : d * (ip ↑(u - x)) ↑(u - x) - ∑ i ∈ range g, (ip (F (M + i))) ↑(u - x) ^ 2 ≤ (q (u - x)) (u - x)
  have qq : q u u = q (u - x) (u - x) + 2 * ip a (u - x).1 + ip a x.1 := by rw [← qx, ← qx, (q (u-x)).map_sub u x, qs (u-x) u, qs (u-x) x, (q u).map_sub u x, (q x).map_sub u x, qs u x]; /-> ⊢ (q u) u = (q u) u - (q x) u - ((q x) u - (q x) x) + 2 * ((q x) u - (q x) x) + (q x) x -/ ring
  generalize u - x = w at *
  --> w : ↥NS;  hy : ∀ k ∈ n, (ip (F k)) ↑w = ∑ j ∈ n, z j * y k j
  --> e2 : (ip b) ↑w = S fun i j => ∑ k ∈ n, K i k * y k j
  --> e3 : ∑ i ∈ range g, (ip (F (M + i))) ↑w ^ 2 = S fun i j => ∑ k ∈ range g, y (M + k) i * y (M + k) j
  --> P : 0 ≤ (ip a) ↑x + 2 * (ip b) ↑w - ∑ i ∈ range g, (ip (F (M + i))) ↑w ^ 2 - … - …
  --> H : d * (ip ↑w) ↑w - ∑ i ∈ range g, (ip (F (M + i))) ↑w ^ 2 ≤ (q w) w
  --> qq : (q u) u = (q w) w + 2 * (ip a) ↑w + (ip a) ↑x
  have := ip_nn (d • w.1 + a - b)
  --> this : 0 ≤ (ip (d • ↑w + a - b)) (d • ↑w + a - b)
  simp only [map_sub, map_add, map_smul, LinearMap.sub_apply, LinearMap.add_apply, LinearMap.smul_apply, smul_eq_mul, ip_s w.1 a, ip_s w.1 b, ip_s a b] at this
  --> this : 0 ≤ d * (d * (ip ↑w) ↑w + (ip a) ↑w - (ip b) ↑w) + (d * (ip a) ↑w + (ip a) a - (ip b) a) - (d * (ip b) ↑w + (ip b) a - (ip b) b)
  have : 2 * ip b w.1 - 2 * ip a w.1 - d * ip w.1 w.1 ≤ (ip a a - 2 * ip b a + ip b b) / d := by rw [le_div_iff₀ hd]; /-> ⊢ (2 * (ip b) ↑w - 2 * (ip a) ↑w - d * (ip ↑w) ↑w) * d ≤ (ip a) a - 2 * (ip b) a + (ip b) b -/ linarith
  simp only [z] at P; /-> P : 0 ≤ … - ∑ x ∈ range M, ∑ x_1 ∈ range M, K1 x x_1 * ((ip (F x)) ↑u * (ip (F x_1)) ↑u) -/ linarith
lemma QF_s (a) {U} (h : Bd U) (Z f g) : QF a h Z f g = QF a h Z g f := by
  simp only [QF_v, ip_s (Dk _ f), ip_s f.1]; /-> ⊢ a * (9 / 4 * (ip ↑g) ↑f + ∑ x, (ip ((Dk x) g)) ((Dk x) f)) + -Z * (ip ((Mu h) ↑f)) ↑g = a * (9 / 4 * (ip ↑g) ↑f + ∑ x, (ip ((Dk x) g)) ((Dk x) f)) + -Z * (ip ((Mu h) ↑g)) ↑f -/ rw [Mu_s h f.1]
end

end SO
section SG
open MeasureTheory Finset Function
noncomputable section
def g1 (s b c : ℝ) (n : ℕ) (x : ℝ) := x ^ n * Real.exp (-s * x ^ 2 + 2 * b * x - c)
@[fun_prop] lemma g1_s (s b c n m) : ContDiff ℝ m (g1 s b c n) := by unfold g1; /-> ⊢ ContDiff ℝ m fun x => x ^ n * Real.exp (-s * x ^ 2 + 2 * b * x - c) -/ fun_prop
@[fun_prop] lemma g1_c (s b c n) : Continuous (g1 s b c n) := (g1_s s b c n 0).continuous
def dF (s b : ℝ) (F : ℕ → ℝ) (n : ℕ) := n * F (n-1) + 2 * b * F n + -2 * s * F (n+1)
lemma g1_d (s b c n x) : HasDerivAt (g1 s b c n) (dF s b (g1 s b c · x) n) x := by
  refine ((hasDerivAt_pow n x).mul ((((hasDerivAt_pow 2 x).const_mul (-s)).add ((hasDerivAt_id x).const_mul (2*b))).sub_const c).exp).congr_deriv ?_
  --> ⊢ ↑n * x ^ (n - 1) * Real.exp (((fun y => -s * y ^ 2) + fun y => 2 * b * id y) x - c) + x ^ n * (Real.exp (((fun y => -s * y ^ 2) + fun y => 2 * b * id y) x - c) * (-s * (↑2 * x ^ (2 - 1)) + 2 * b * 1)) = dF s b (fun x_1 => g1 s b c x_1 x) n
  simp [dF, g1]; /-> ⊢ ↑n * x ^ (n - 1) * Real.exp (-(s * x ^ 2) + 2 * b * x - c) + x ^ n * (Real.exp (-(s * x ^ 2) + 2 * b * x - c) * (-(s * (2 * x)) + 2 * b)) = ↑n * (x ^ (n - 1) * Real.exp (-(s * x ^ 2) + 2 * b * x - c)) + 2 * b * (x ^ n * Real.exp (-(s * x ^ 2) + 2 * b * x - c)) + -(2 * s * (x ^ (n + 1) * Real.exp (-(s * x ^ 2) + 2 * b * x - c))) -/ ring
lemma g1_m (s b c n s' b' c' n' x) : g1 (s+s') (b+b') (c+c') (n+n') x = g1 s b c n x * g1 s' b' c' n' x := by
  unfold g1; rw [mul_mul_mul_comm, ← Real.exp_add, pow_add]; congr 2; /-> ⊢ -(s + s') * x ^ 2 + 2 * (b + b') * x - (c + c') = -s * x ^ 2 + 2 * b * x - c + (-s' * x ^ 2 + 2 * b' * x - c') -/ ring
lemma g1_m0 (s n s' n' x) : g1 (s+s') 0 0 (n+n') x = g1 s 0 0 n x * g1 s' 0 0 n' x := by simp [← g1_m]
def mm (n : ℕ) : ℝ := if n % 2 = 0 then ∏ i ∈ range (n/2), (2 * (i:ℝ) + 1) else 0
lemma g1_0 {s} (h : 0 < s) (n) : HI (g1 s 0 0 n) (√(Real.pi / s) * (mm n * (1/(2*s)) ^ (n/2))) := by
  have I (n : ℕ) : Integrable (g1 s 0 0 n) := by
    unfold g1; /-> ⊢ Integrable (fun x => x ^ n * Real.exp (-s * x ^ 2 + 2 * 0 * x - 0)) volume -/ simpa using integrable_rpow_mul_exp_neg_mul_sq h (s := n) (by linarith [n.cast_nonneg (α := ℝ)])
  have R (n : ℕ) : ∫ x, g1 s 0 0 (n+1) x = n * (∫ x, g1 s 0 0 (n-1) x) / (2*s) := by
    have J (n) : HI _ _ := ⟨I n, rfl⟩
    --> J : ∀ (n : ℕ), HI (g1 s 0 0 n) (∫ (x : ℝ), g1 s 0 0 n x)
    have k := (((J (n-1)).c n).add ((J n).c (2*0))).add ((J (n+1)).c (-2*s))
    --> k : HI (fun x => ↑n * g1 s 0 0 (n - 1) x + 2 * 0 * g1 s 0 0 n x + -2 * s * g1 s 0 0 (n + 1) x) (((↑n * ∫ (x : ℝ), g1 s 0 0 (n - 1) x) + 2 * 0 * ∫ (x : ℝ), g1 s 0 0 n x) + -2 * s * ∫ (x : ℝ), g1 s 0 0 (n + 1) x)
    have := k.e.symm.trans (integral_eq_zero_of_hasDerivAt_of_integrable (g1_d s 0 0 n) k.i (I n))
    --> this : ((↑n * ∫ (x : ℝ), g1 s 0 0 (n - 1) x) + 2 * 0 * ∫ (x : ℝ), g1 s 0 0 n x) + -2 * s * ∫ (x : ℝ), g1 s 0 0 (n + 1) x = 0
    rw [eq_div_iff (by positivity)]; /-> ⊢ (∫ (x : ℝ), g1 s 0 0 (n + 1) x) * (2 * s) = ↑n * ∫ (x : ℝ), g1 s 0 0 (n - 1) x -/ linarith
  refine ⟨I n, ?_⟩
  --> ⊢ ∫ (x : ℝ), g1 s 0 0 n x = √(Real.pi / s) * (mm n * (1 / (2 * s)) ^ (n / 2))
  induction n using Nat.twoStepInduction with
  --> ⊢ ∫ (x : ℝ), g1 s 0 0 0 x = √(Real.pi / s) * (mm 0 * (1 / (2 * s)) ^ (0 / 2))
  | zero => simpa [g1, mm] using integral_gaussian s
  --> ⊢ ∫ (x : ℝ), g1 s 0 0 1 x = √(Real.pi / s) * (mm 1 * (1 / (2 * s)) ^ (1 / 2))
  | one => simp [R, mm]
  --> a : ∫ (x : ℝ), g1 s 0 0 n x = √(Real.pi / s) * (mm n * (1 / (2 * s)) ^ (n / 2))
  --> a✝ : ∫ (x : ℝ), g1 s 0 0 (n + 1) x = √(Real.pi / s) * (mm (n + 1) * (1 / (2 * s)) ^ ((n + 1) / 2))
  --> ⊢ ∫ (x : ℝ), g1 s 0 0 (n + 2) x = √(Real.pi / s) * (mm (n + 2) * (1 / (2 * s)) ^ ((n + 2) / 2))
  | more n a _ => rw [R, Nat.add_sub_cancel, a]; unfold mm; rw [Nat.add_mod_right, Nat.add_div_right _ two_pos, prod_range_succ]; split_ifs with e
                  --> e : n % 2 = 0
                  --> ⊢ ↑(n + 1) * (√(Real.pi / s) * ((∏ i ∈ range (n / 2), (2 * ↑i + 1)) * (1 / (2 * s)) ^ (n / 2))) / (2 * s) = √(Real.pi / s) * ((∏ i ∈ range (n / 2), (2 * ↑i + 1)) * (2 * ↑(n / 2) + 1) * (1 / (2 * s)) ^ (n / 2 + 1))
                  · have : (n:ℝ) = 2 * (n/2 : ℕ) := by norm_cast; /-> ⊢ n = 2 * (n / 2) -/ omega
                    push_cast; rw [this]; /-> ⊢ (2 * ↑(n / 2) + 1) * … / (2 * s) = … -/ ring
                  --> e : ¬n % 2 = 0
                  --> ⊢ ↑(n + 1) * (√(Real.pi / s) * (0 * (1 / (2 * s)) ^ (n / 2))) / (2 * s) = √(Real.pi / s) * (0 * (1 / (2 * s)) ^ (n / 2 + 1))
                  · simp
def mom (u v : ℝ) (n : ℕ) := ∑ j ∈ range (n+1), n.choose j * mm j * (v ^ (j/2) * u ^ (n-j))
def I1 (s b c : ℝ) (n : ℕ) := √(Real.pi / s) * Real.exp (b*b/s - c) * mom (b/s) (1/(2*s)) n
lemma g1_i {s} (h : 0 < s) (b c n) : HI (g1 s b c n) (I1 s b c n) := by
  have k := HI.sum (range (n+1)) fun j _ => (g1_0 h j).c (Real.exp (b*b/s - c) * n.choose j * (b/s) ^ (n-j))
  --> k : HI (fun x => ∑ i ∈ range (n + 1), Real.exp (b * b / s - c) * ↑(n.choose i) * (b / s) ^ (n - i) * g1 s 0 0 i x) (∑ i ∈ range (n + 1), Real.exp (b * b / s - c) * ↑(n.choose i) * (b / s) ^ (n - i) * (√(Real.pi / s) * (mm i * (1 / (2 * s)) ^ (i / 2))))
  refine (HI.mk (k.i.comp_sub_right (b/s)) ((integral_sub_right_eq_self _ (b/s)).trans k.e)).cg (fun x => ?_) ?_
  --> x : ℝ
  --> ⊢ ∑ i ∈ range (n + 1), Real.exp (b * b / s - c) * ↑(n.choose i) * (b / s) ^ (n - i) * g1 s 0 0 i (x - b / s) = g1 s b c n x
  · have e := add_pow (x - b/s) (b/s) n
    --> e : (x - b / s + b / s) ^ n = ∑ m ∈ range (n + 1), (x - b / s) ^ m * (b / s) ^ (n - m) * ↑(n.choose m)
    rw [sub_add_cancel] at e; unfold g1; rw [e, sum_mul]; refine sum_congr rfl fun j _ => ?_
    --> e : x ^ n = ∑ m ∈ range (n + 1), (x - b / s) ^ m * (b / s) ^ (n - m) * ↑(n.choose m);  j : ℕ
    --> x✝ : j ∈ range (n + 1)
    --> ⊢ Real.exp (b * b / s - c) * ↑(n.choose j) * (b / s) ^ (n - j) * ((x - b / s) ^ j * Real.exp (-s * (x - b / s) ^ 2 + 2 * 0 * (x - b / s) - 0)) = (x - b / s) ^ j * (b / s) ^ (n - j) * ↑(n.choose j) * Real.exp (-s * x ^ 2 + 2 * b * x - c)
    rw [show -s * x^2 + 2*b*x - c = (b*b/s-c) + (-s * (x-b/s)^2 + 2*0*(x-b/s) - 0) by field_simp; ring, Real.exp_add]; /-> ⊢ … = … * (Real.exp (b * b / s - c) * Real.exp (-s * (x - b / s) ^ 2 + 2 * 0 * (x - b / s) - 0)) -/ ring
  --> ⊢ ∑ i ∈ range (n + 1), Real.exp (b * b / s - c) * ↑(n.choose i) * (b / s) ^ (n - i) * (√(Real.pi / s) * (mm i * (1 / (2 * s)) ^ (i / 2))) = I1 s b c n
  · rw [I1, mom, mul_sum]; /-> ⊢ … = ∑ i ∈ range (n + 1), √(Real.pi / s) * Real.exp (b * b / s - c) * (↑(n.choose i) * mm i * ((1 / (2 * s)) ^ (i / 2) * (b / s) ^ (n - i))) -/ exact sum_congr rfl fun _ _ => by ring
lemma g1_b {s} (h : 0 < s) (b c n) : Bd (g1 s b c n) := by
  refine ⟨(g1_c ..).measurable, Real.exp ((n + 2 * |b|)^2 / (4*s) - c), fun x => ?_⟩
  --> x : ℝ  ⊢ |g1 s b c n x| ≤ Real.exp ((↑n + 2 * |b|) ^ 2 / (4 * s) - c)
  rw [g1, abs_mul, abs_pow, Real.abs_exp]
  --> ⊢ |x| ^ n * Real.exp (-s * x ^ 2 + 2 * b * x - c) ≤ Real.exp ((↑n + 2 * |b|) ^ 2 / (4 * s) - c)
  have : |x| ≤ Real.exp |x| := by linarith [Real.add_one_le_exp |x|]
  grw [this]; rw [← Real.exp_nat_mul, ← Real.exp_add, Real.exp_le_exp]
  --> ⊢ ↑n * |x| + (-s * x ^ 2 + 2 * b * x - c) ≤ (↑n + 2 * |b|) ^ 2 / (4 * s) - c
  have : (n + 2 * |b|) * |x| - s * |x|^2 ≤ (n + 2 * |b|)^2 / (4*s) := by rw [le_div_iff₀ (by positivity)]; /-> ⊢ ((↑n + 2 * |b|) * |x| - s * |x| ^ 2) * (4 * s) ≤ (↑n + 2 * |b|) ^ 2 -/ linarith [sq_nonneg (n + 2 * |b| - 2 * s * |x|)]
  rw [sq_abs] at this; /-> this : (↑n + 2 * |b|) * |x| - s * x ^ 2 ≤ (↑n + 2 * |b|) ^ 2 / (4 * s) -/ linarith [le_abs_self (b*x), abs_mul b x]
lemma hi3 {Y : Type} [MeasureSpace Y] [SigmaFinite (volume : Measure Y)] {f g h : Y → ℝ} {a b c} (p : HI f a) (q : HI g b) (r : HI h c) : HI (fun x : Fin 3 → Y => f (x 0) * g (x 1) * h (x 2)) (a*b*c) := by
  refine (HI.mk (Integrable.fintype_prod (f := ![f,g,h]) fun i => by fin_cases i; exacts [p.i, q.i, r.i]) (integral_fintype_prod_volume_eq_prod _)).cg ?_ ?_ <;> simp [Fin.prod_univ_three, p.e, q.e, r.e]
structure Ex where
  (s b c : ℝ)
  h : 0 < s
def Ex.p (E F : Ex) : Ex := ⟨E.s+F.s, E.b+F.b, E.c+F.c, add_pos E.h F.h⟩
lemma Ex.pc (E F : Ex) : E.p F = F.p E := by simp [Ex.p, add_comm]
def pf (E : Ex) (i j k : ℕ) (x : X) := g1 E.s 0 0 i (x 0) * g1 E.s 0 0 j (x 1) * g1 E.s E.b E.c k (x 2)
lemma pf_m (E F i j k l m n x) : pf E i j k x * pf F l m n x = pf (E.p F) (i+l) (j+m) (k+n) x := by simp only [pf, Ex.p, g1_m, g1_m0]; /-> ⊢ g1 E.s 0 0 i (x 0) * g1 E.s 0 0 j (x 1) * g1 E.s E.b E.c k (x 2) * (g1 F.s 0 0 l (x 0) * g1 F.s 0 0 m (x 1) * g1 F.s F.b F.c n (x 2)) = g1 E.s 0 0 i (x 0) * g1 F.s 0 0 l (x 0) * (g1 E.s 0 0 j (x 1) * g1 F.s 0 0 m (x 1)) * (g1 E.s E.b E.c k (x 2) * g1 F.s F.b F.c n (x 2)) -/ ring
lemma pf_d (E i j k) : Dec (pf E i j k) := ⟨(((g1_b E.h ..).comp (measurable_pi_apply 0)).mul ((g1_b E.h ..).comp (measurable_pi_apply 1))).mul ((g1_b E.h ..).comp (measurable_pi_apply 2)), (hi3 (g1_i E.h ..) (g1_i E.h ..) (g1_i E.h ..)).i⟩
@[fun_prop] lemma pf_s (E i j k m) : ContDiff ℝ m (pf E i j k) := by unfold pf; /-> ⊢ ContDiff ℝ m fun x => g1 E.s 0 0 i (x 0) * g1 E.s 0 0 j (x 1) * g1 E.s E.b E.c k (x 2) -/ fun_prop
lemma pf_D (E i j k v x) : DD v (pf E i j k) x = v 0 * dF E.s 0 (pf E · j k x) i + v 1 * dF E.s 0 (pf E i · k x) j + v 2 * dF E.s E.b (pf E i j · x) k := by
  have d (b c n l) := (g1_d E.s b c n (x l)).comp_of_eq (0:ℝ) (((hasDerivAt_id (0:ℝ)).mul_const (v l)).const_add (x l)) (by simp)
  --> d : ∀ (b c : ℝ) (n : ℕ) (l : Fin 3), HasDerivAt (g1 E.s b c n ∘ fun x_1 => x l + id x_1 * v l) (dF E.s b (fun x_1 => g1 E.s b c x_1 (x l)) n * (1 * v l)) 0
  refine DD_of ((pf_s E i j k 1).differentiable (by simp)) ((((d 0 0 i 0).mul (d 0 0 j 1)).mul (d E.b E.c k 2)).congr_deriv ?_)
  simp [dF, pf]; ring
def pn (E : Ex) (i j k : ℕ) : NS := ⟨⟨pf E i j k, pf_d ..⟩, (pf_s E i j k 1).differentiable (by simp), pf_d E i j k, fun v => by
  --> ⊢ Dec (DD v ↑⟨pf E i j k, ⋯⟩)
  show Dec (DD v (pf E i j k)); rw [funext (pf_D E i j k v)]
  --> ⊢ Dec fun x => v 0 * dF E.s 0 (fun x_1 => pf E x_1 j k x) i + v 1 * dF E.s 0 (fun x_1 => pf E i x_1 k x) j + v 2 * dF E.s E.b (fun x_1 => pf E i j x_1 x) k
  refine ((Dec.c ?_ _).add (Dec.c ?_ _)).add (Dec.c ?_ _) <;> exact (((pf_d ..).c _).add ((pf_d ..).c _)).add ((pf_d ..).c _)⟩
@[simp] lemma pn_v (E i j k) : (pn E i j k).1.1 = pf E i j k := rfl
lemma Dk_v (k f) : (Dk k f).1 = DD (ee k) f.1.1 := rfl
lemma Mu_v {U} (h : Bd U) (f x) : (Mu h f).1 x = U x * f.1 x := rfl
attribute [irreducible] pn
def d2 (s b : ℝ) (F : ℕ → DS X) (n : ℕ) : DS X := ((n:ℝ) * (n-1:ℕ)) • F (n-1-1) + (4*b*n) • F (n-1) + (4*b*b - 2*s*(2*n+1)) • F n + (-8*s*b) • F (n+1) + (4*s*s) • F (n+1+1)
def lap (E : Ex) (i j k : ℕ) := d2 E.s 0 (fun n => (pn E n j k).1) i + d2 E.s 0 (fun n => (pn E i n k).1) j + d2 E.s E.b (fun n => (pn E i j n).1) k
lemma lap_i (E i j k u) : ∑ l, ip (Dk l (pn E i j k)) (Dk l u) = -ip (lap E i j k) u.1 := by
  have A (l) (s b : ℝ) (F : ℕ → NS) (h : ∀ n x, DD (ee l) (F n).1.1 x = dF s b (fun n => (F n).1.1 x) n) (n) : ip (Dk l (F n)) (Dk l u) = -ip (d2 s b (fun n => (F n).1) n) u.1 := by
    have e (n) : Dk l (F n) = (n:ℝ) • (F (n-1)).1 + (2*b) • (F n).1 + (-2*s) • (F (n+1)).1 := Subtype.ext (funext (h n))
    have p (f : NS) : ip f.1 (Dk l u) = -ip (Dk l f) u.1 := ibp (ee l) (nsn f).df (nsn f).d.b ((nsn f).dd _).b (nsn u)
    simp only [d2, e, p, LinearMap.map_add₂, LinearMap.map_smul₂, smul_eq_mul]
    cases n <;> simp only [Nat.add_sub_cancel] <;> push_cast <;> ring
  rw [Fin.sum_univ_three, A 0 E.s 0 (pn E · j k) (by simp [pf_D, ee]), A 1 E.s 0 (pn E i · k) (by simp [pf_D, ee]), A 2 E.s E.b (pn E i j ·) (by simp [pf_D, ee])]
  --> ⊢ -(ip (d2 E.s 0 (fun n => ↑(pn E n j k)) i)) ↑u + -(ip (d2 E.s 0 (fun n => ↑(pn E i n k)) j)) ↑u + -(ip (d2 E.s E.b (fun n => ↑(pn E i j n)) k)) ↑u = -(ip (lap E i j k)) ↑u
  simp only [lap, LinearMap.map_add₂]; /-> ⊢ … = -((ip (d2 E.s 0 (fun n => ↑(pn E n j k)) i)) ↑u + (ip (d2 E.s 0 (fun n => ↑(pn E i n k)) j)) ↑u + (ip (d2 E.s E.b (fun n => ↑(pn E i j n)) k)) ↑u) -/ ring
def gk (s b c : ℝ) (x : X) := Real.exp (-s * sq3 x + 2 * b * x 2 - c)
lemma pf_e (E i j k x) : pf E i j k x = x 0 ^ i * x 1 ^ j * x 2 ^ k * gk E.s E.b E.c x := by
  simp only [pf, g1, gk, sq3, Fin.sum_univ_three, mul_add, Real.exp_add, Real.exp_sub, mul_zero, zero_mul, Real.exp_zero]; /-> ⊢ x 0 ^ i * (Real.exp (-E.s * x 0 ^ 2) * 1 / 1) * (x 1 ^ j * (Real.exp (-E.s * x 1 ^ 2) * 1 / 1)) * (x 2 ^ k * (Real.exp (-E.s * x 2 ^ 2) * Real.exp (2 * E.b * x 2) / Real.exp E.c)) = x 0 ^ i * x 1 ^ j * x 2 ^ k * (Real.exp (-E.s * x 0 ^ 2) * Real.exp (-E.s * x 1 ^ 2) * Real.exp (-E.s * x 2 ^ 2) * Real.exp (2 * E.b * x 2) / Real.exp E.c) -/ ring
lemma gk_m (s b c s' b' c' x) : gk (s+s') (b+b') (c+c') x = gk s b c x * gk s' b' c' x := by unfold gk; rw [← Real.exp_add]; congr 1; /-> ⊢ -(s + s') * sq3 x + 2 * (b + b') * x 2 - (c + c') = -s * sq3 x + 2 * b * x 2 - c + (-s' * sq3 x + 2 * b' * x 2 - c') -/ ring
def ks (n : ℕ) (w s b c : ℕ → ℝ) (x : X) := ∑ l ∈ range n, w l * gk (s l) (b l) (c l) x
lemma sdm (n m : ℕ) (f : ℕ → ℕ → ℝ) : ∑ l ∈ range (n*m), f (l/m) (l%m) = ∑ i ∈ range n, ∑ j ∈ range m, f i j := by
  simp only [sum_range]; rw [← Fintype.sum_prod_type', ← finProdFinEquiv.symm.sum_comp]; rfl
lemma ks_m (n w s b c b' c' x) : ks (n*n) (fun l => w (l/n) * w (l%n)) (fun l => s (l/n) + s (l%n)) (fun l => b (l/n) + b' (l%n)) (fun l => c (l/n) + c' (l%n)) x = ks n w s b c x * ks n w s b' c' x := by
  unfold ks; rw [sum_mul_sum, ← sdm]; /-> ⊢ ∑ l ∈ range (n * n), (fun l => w (l / n) * w (l % n)) l * gk ((fun l => s (l / n) + s (l % n)) l) ((fun l => b (l / n) + b' (l % n)) l) ((fun l => c (l / n) + c' (l % n)) l) x = ∑ l ∈ range (n * n), w (l / n) * gk (s (l / n)) (b (l / n)) (c (l / n)) x * (w (l % n) * gk (s (l % n)) (b' (l % n)) (c' (l % n)) x) -/ exact sum_congr rfl fun _ _ => by rw [gk_m]; /-> x✝ : x✝¹ ∈ range (n * n)  ⊢ (fun l => w (l / n) * w (l % n)) x✝¹ * (gk (s (x✝¹ / n)) (b (x✝¹ / n)) (c (x✝¹ / n)) x * gk (s (x✝¹ % n)) (b' (x✝¹ % n)) (c' (x✝¹ % n)) x) = w (x✝¹ / n) * gk (s (x✝¹ / n)) (b (x✝¹ / n)) (c (x✝¹ / n)) x * (w (x✝¹ % n) * gk (s (x✝¹ % n)) (b' (x✝¹ % n)) (c' (x✝¹ % n)) x) -/ ring
def Mom (U : X → ℝ) (E i j k) := ∫ x, U x * pf E i j k x
lemma mom_e (n w s b c) (h : ∀ l, 0 ≤ s l) (E i j k) : Mom (ks n w s b c) E i j k = mm i * mm j * ∑ m ∈ range (k+1), k.choose m * mm m * ∑ l ∈ range n,
    w l * √(Real.pi / (E.s + s l)) ^ 3 * Real.exp ((E.b + b l) * (E.b + b l) / (E.s + s l) - (E.c + c l)) * (1/(2*(E.s + s l))) ^ (i/2+j/2+m/2) * ((E.b + b l) / (E.s + s l)) ^ (k-m) := by
  have p (l) := add_pos_of_pos_of_nonneg E.h (h l)
  --> p : ∀ (l : ℕ), 0 < E.s + s l
  refine ((HI.sum (range n) fun l _ => (hi3 (g1_i (p l) 0 0 i) (g1_i (p l) 0 0 j) (g1_i (p l) (E.b + b l) (E.c + c l) k)).c (w l)).cg (fun x => ?_) ?_).e
  --> x : Fin 3 → ℝ
  --> ⊢ ∑ i_1 ∈ range n, w i_1 * (g1 (E.s + s i_1) 0 0 i (x 0) * g1 (E.s + s i_1) 0 0 j (x 1) * g1 (E.s + s i_1) (E.b + b i_1) (E.c + c i_1) k (x 2)) = ks n w s b c x * pf E i j k x
  · rw [ks, sum_mul]; refine sum_congr rfl fun l _ => ?_
    --> l : ℕ;  x✝ : l ∈ range n
    --> ⊢ w l * (g1 (E.s + s l) 0 0 i (x 0) * g1 (E.s + s l) 0 0 j (x 1) * g1 (E.s + s l) (E.b + b l) (E.c + c l) k (x 2)) = w l * gk (s l) (b l) (c l) x * pf E i j k x
    change _ * pf ⟨_, _, _, p l⟩ i j k x = _; simp only [pf_e, gk_m]; /-> ⊢ w l * (x 0 ^ i * x 1 ^ j * x 2 ^ k * (gk E.s E.b E.c x * gk (s l) (b l) (c l) x)) = w l * gk (s l) (b l) (c l) x * (x 0 ^ i * x 1 ^ j * x 2 ^ k * gk E.s E.b E.c x) -/ ring
  --> ⊢ ∑ i_1 ∈ range n, w i_1 * (I1 (E.s + s i_1) 0 0 i * I1 (E.s + s i_1) 0 0 j * I1 (E.s + s i_1) (E.b + b i_1) (E.c + c i_1) k) = …
  · have z (l n) := (g1_i (p l) 0 0 n).e.symm.trans (g1_0 (p l) n).e
    --> z : ∀ (l n : ℕ), I1 (E.s + s l) 0 0 n = √(Real.pi / (E.s + s l)) * (mm n * (1 / (2 * (E.s + s l))) ^ (n / 2))
    simp only [z]; simp only [I1, mom, mul_sum]; rw [sum_comm]; exact sum_congr rfl fun _ _ => sum_congr rfl fun l _ => by generalize 1/(2*(E.s + s l)) = v; /-> x✝¹ : x✝² ∈ range (k + 1);  l : ℕ;  x✝ : l ∈ range n;  v : ℝ  ⊢ (long) -/ ring
def co2 (u β v : ℝ) (m l : ℕ) := ∑ j ∈ range (m+1), m.choose j * mm j * v ^ (j/2) * (β ^ l * u ^ (m-j-l) * (m-j).choose l)
def I2 (s b c s' b' c' t : ℝ) (n m : ℕ) := ∑ l ∈ range (m+1), √(Real.pi / (s'+t)) * co2 (b'/(s'+t)) (t/(s'+t)) (1/(2*(s'+t))) m l * I1 (s + s'*t/(s'+t)) (b + b'*t/(s'+t)) (c + c' - b'*b'/(s'+t)) (n+l)
lemma g2_i {s s' t : ℝ} (h : 0 < s) (h' : 0 < s') (ht : 0 ≤ t) (b c b' c' n m) : HI (fun y : ℝ × ℝ => Real.exp (-t * (y.1-y.2)^2) * (g1 s b c n y.1 * g1 s' b' c' m y.2)) (I2 s b c s' b' c' t n m) := by
  have B : Bd fun y : ℝ × ℝ => Real.exp (-t * (y.1-y.2)^2) := ⟨by fun_prop, 1, fun y => by simp; /-> y : ℝ × ℝ  ⊢ 0 ≤ t * (y.1 - y.2) ^ 2 -/ positivity⟩
  have I := B.int ((g1_i h b c n).i.mul_prod (g1_i h' b' c' m).i)
  --> I : Integrable (fun x => Real.exp (-t * (x.1 - x.2) ^ 2) * (g1 s b c n x.1 * g1 s' b' c' m x.2)) volume
  have p : 0 < s' + t := by positivity
  refine ⟨I, (integral_prod _ I).trans ((HI.sum (range (m+1)) fun l _ => (g1_i (by positivity) _ _ _).c _).cg (fun x => ?_) rfl).e⟩
  --> x : ℝ
  --> ⊢ ∑ i ∈ range (m + 1), √(Real.pi / (s' + t)) * co2 (b' / (s' + t)) (t / (s' + t)) (1 / (2 * (s' + t))) m i * g1 (s + s' * t / (s' + t)) (b + b' * t / (s' + t)) (c + c' - b' * b' / (s' + t)) (n + i) x = ∫ (y : ℝ), Real.exp (-t * ((x, y).1 - (x, y).2) ^ 2) * (g1 s b c n (x, y).1 * g1 s' b' c' m (x, y).2)
  refine (((g1_i p (b'+t*x) (c'+t*x^2) m).c (g1 s b c n x)).cg (fun y => ?_) ?_).e.symm
  --> y : ℝ  ⊢ g1 s b c n x * g1 (s' + t) (b' + t * x) (c' + t * x ^ 2) m y = …
  · simp only [g1]; rw [show -(s'+t)*y^2+2*(b'+t*x)*y-(c'+t*x^2) = -t*(x-y)^2 + (-s'*y^2+2*b'*y-c') by ring, Real.exp_add]; /-> ⊢ x ^ n * Real.exp (-s * x ^ 2 + 2 * b * x - c) * (y ^ m * (Real.exp (-t * (x - y) ^ 2) * Real.exp (-s' * y ^ 2 + 2 * b' * y - c'))) = Real.exp (-t * (x - y) ^ 2) * (x ^ n * Real.exp (-s * x ^ 2 + 2 * b * x - c) * (y ^ m * Real.exp (-s' * y ^ 2 + 2 * b' * y - c'))) -/ ring
  --> ⊢ g1 s b c n x * I1 (s' + t) (b' + t * x) (c' + t * x ^ 2) m = …
  have e (j) : ((b'+t*x)/(s'+t)) ^ (m-j) = ∑ l ∈ range (m+1), (t/(s'+t)*x)^l * (b'/(s'+t))^(m-j-l) * (m-j).choose l := by
    rw [show (b'+t*x)/(s'+t) = t/(s'+t)*x + b'/(s'+t) by ring, add_pow]
    --> ⊢ ∑ m_1 ∈ range (m - j + 1), (t / (s' + t) * x) ^ m_1 * (b' / (s' + t)) ^ (m - j - m_1) * ↑((m - j).choose m_1) = …
    exact sum_subset (range_mono (by omega)) fun l _ k => by rw [Nat.choose_eq_zero_of_lt (by rw [mem_range] at k; omega)]; /-> l : ℕ;  x✝ : l ∈ range (m + 1);  k : l ∉ range (m - j + 1)  ⊢ (t / (s' + t) * x) ^ l * (b' / (s' + t)) ^ (m - j - l) * ↑0 = 0 -/ simp
  simp only [I1, mom, e, co2, mul_sum, sum_mul, g1]; rw [sum_comm]; refine sum_congr rfl fun l _ => sum_congr rfl fun j _ => ?_
  --> l : ℕ;  x✝¹ : l ∈ range (m + 1);  j : ℕ;  x✝ : j ∈ range (m + 1)  ⊢ (long)
  rw [show -(s+s'*t/(s'+t))*x^2+2*(b+b'*t/(s'+t))*x-(c+c'-b'*b'/(s'+t)) = (-s*x^2+2*b*x-c) + ((b'+t*x)*(b'+t*x)/(s'+t)-(c'+t*x^2)) by field_simp; ring, Real.exp_add, mul_pow]; ring
def rk (n : ℕ) (w t : ℕ → ℝ) (x : X) := ∑ l ∈ range n, w l * Real.exp (-t l * sq3 x)
lemma rk_b (n w t) (h : ∀ l, 0 ≤ t l) : Bd (rk n w t) := Bd.sum _ fun l => (Bd.const _).mul ⟨by fun_prop, 1, fun x => by simpa using mul_nonneg (h l) (sq3_nn x)⟩
lemma rk_s (n w t x y) : rk n w t (x - y) = rk n w t (y - x) := by simp only [rk, sq3, Pi.sub_apply, sub_sq_comm (x _)]
def JJ (U f g : X → ℝ) := ∫ y : X × X, U (y.1 - y.2) * (f y.1 * g y.2)
lemma JJ_e (N w t) (h : ∀ l, 0 ≤ t l) (E F i j k l m n) : JJ (rk N w t) (pf E i j k) (pf F l m n) = ∑ a ∈ range N, I2 E.s 0 0 F.s 0 0 (t a) i l * I2 E.s 0 0 F.s 0 0 (t a) j m * (w a * I2 E.s E.b E.c F.s F.b F.c (t a) k n) := by
  have g (a) := g2_i E.h F.h (h a)
  --> g : ∀ (a : ℕ) (b c b' c' : ℝ) (n m : ℕ), HI (fun y => Real.exp (-t a * (y.1 - y.2) ^ 2) * (g1 E.s b c n y.1 * g1 F.s b' c' m y.2)) (I2 E.s b c F.s b' c' (t a) n m)
  rw [JJ, ← (volume_measurePreserving_arrowProdEquivProdArrow ℝ ℝ (Fin 3)).integral_comp']
  --> ⊢ ∫ (x : Fin 3 → ℝ × ℝ), rk N w t (((MeasurableEquiv.arrowProdEquivProdArrow ℝ ℝ (Fin 3)) x).1 - ((MeasurableEquiv.arrowProdEquivProdArrow ℝ ℝ (Fin 3)) x).2) * (pf E i j k ((MeasurableEquiv.arrowProdEquivProdArrow ℝ ℝ (Fin 3)) x).1 * pf F l m n ((MeasurableEquiv.arrowProdEquivProdArrow ℝ ℝ (Fin 3)) x).2) ∂volume = …
  refine ((HI.sum (range N) fun a _ => hi3 (g a 0 0 0 0 i l) (g a 0 0 0 0 j m) ((g a E.b E.c F.b F.c k n).c (w a))).cg (fun x => ?_) rfl).e
  --> x : Fin 3 → ℝ × ℝ
  --> ⊢ ∑ i_1 ∈ range N, Real.exp (-t i_1 * ((x 0).1 - (x 0).2) ^ 2) * (g1 E.s 0 0 i (x 0).1 * g1 F.s 0 0 l (x 0).2) * (Real.exp (-t i_1 * ((x 1).1 - (x 1).2) ^ 2) * (g1 E.s 0 0 j (x 1).1 * g1 F.s 0 0 m (x 1).2)) * (w i_1 * (Real.exp (-t i_1 * ((x 2).1 - (x 2).2) ^ 2) * (g1 E.s E.b E.c k (x 2).1 * g1 F.s F.b F.c n (x 2).2))) = …
  change _ = rk N w t (fun i => (x i).1 - (x i).2) * (pf E i j k (fun i => (x i).1) * pf F l m n fun i => (x i).2)
  --> ⊢ … = (rk N w t fun i => (x i).1 - (x i).2) * ((pf E i j k fun i => (x i).1) * pf F l m n fun i => (x i).2)
  rw [rk, sum_mul]; refine sum_congr rfl fun a _ => ?_
  --> a : ℕ;  x✝ : a ∈ range N
  --> ⊢ Real.exp (-t a * ((x 0).1 - (x 0).2) ^ 2) * … * (Real.exp (-t a * ((x 1).1 - (x 1).2) ^ 2) * …) * (w a * (Real.exp (-t a * ((x 2).1 - (x 2).2) ^ 2) * …)) = w a * Real.exp (-t a * sq3 fun i => (x i).1 - (x i).2) * …
  simp only [pf, sq3, Fin.sum_univ_three, mul_add, Real.exp_add]; /-> ⊢ … = w a * (Real.exp (-t a * ((x 0).1 - (x 0).2) ^ 2) * Real.exp (-t a * ((x 1).1 - (x 1).2) ^ 2) * Real.exp (-t a * ((x 2).1 - (x 2).2) ^ 2)) * (g1 E.s 0 0 i (x 0).1 * g1 E.s 0 0 j (x 1).1 * g1 E.s E.b E.c k (x 2).1 * (g1 F.s 0 0 l (x 0).2 * g1 F.s 0 0 m (x 1).2 * g1 F.s F.b F.c n (x 2).2)) -/ ring
lemma JJ_s (n w t f g) : JJ (rk n w t) f g = JJ (rk n w t) g f := by
  rw [JJ, iswap]; /-> ⊢ ∫ (y : X × X), rk n w t (y.swap.1 - y.swap.2) * (f y.swap.1 * g y.swap.2) = JJ (rk n w t) g f -/ exact congrArg _ (funext fun y => by simp only [Prod.fst_swap, Prod.snd_swap, rk_s n w t y.2, mul_comm (f _)])
structure Orb where
  n : ℕ
  c : ℕ → ℝ
  E : ℕ → Ex
  (i j k : ℕ → ℕ)
def Orb.f (p : Orb) : NS := ∑ a ∈ range p.n, p.c a • pn (p.E a) (p.i a) (p.j a) (p.k a)
lemma Orb.v (p : Orb) (x) : p.f.1.1 x = ∑ a ∈ range p.n, p.c a * pf (p.E a) (p.i a) (p.j a) (p.k a) x := by simp [Orb.f]
def den (p q : Orb) (x : X) := p.f.1.1 x * q.f.1.1 x
lemma JJ_d {U f} (h : Bd U) (hf : Dec f) (p q : Orb) : JJ U f (den p q) = ∑ a ∈ range p.n, p.c a * ∑ b ∈ range q.n, q.c b * JJ U f (pf ((p.E a).p (q.E b)) (p.i a + q.i b) (p.j a + q.j b) (p.k a + q.k b)) := by
  have I (E i j k) : HI (fun y : X × X => U (y.1 - y.2) * (f y.1 * pf E i j k y.2)) (JJ U f (pf E i j k)) := ⟨(h.comp (by fun_prop)).int (hf.i.mul_prod (pf_d ..).i), rfl⟩
  refine ((HI.sum _ fun a _ => (HI.sum _ fun b _ => (I _ _ _ _).c _).c _).cg (fun y => ?_) rfl).e
  --> y : X × X
  --> ⊢ ∑ i ∈ range p.n, p.c i * ∑ i_1 ∈ range q.n, q.c i_1 * (U (y.1 - y.2) * (f y.1 * pf ((p.E i).p (q.E i_1)) (p.i i + q.i i_1) (p.j i + q.j i_1) (p.k i + q.k i_1) y.2)) = U (y.1 - y.2) * (f y.1 * den p q y.2)
  rw [den, p.v, q.v, sum_mul_sum]; simp only [mul_sum, ← pf_m]; /-> ⊢ ∑ x ∈ range p.n, ∑ i ∈ range q.n, p.c x * (q.c i * (U (y.1 - y.2) * (f y.1 * (pf (p.E x) (p.i x) (p.j x) (p.k x) y.2 * pf (q.E i) (q.i i) (q.j i) (q.k i) y.2)))) = ∑ x ∈ range p.n, ∑ i ∈ range q.n, U (y.1 - y.2) * (f y.1 * (p.c x * pf (p.E x) (p.i x) (p.j x) (p.k x) y.2 * (q.c i * pf (q.E i) (q.i i) (q.j i) (q.k i) y.2))) -/ exact sum_congr rfl fun _ _ => sum_congr rfl fun _ _ => by ring
lemma den_d (p q) : Dec (den p q) := (dsd _).mul (dsd _)
lemma den_c (p q) : den p q = den q p := funext fun _ => mul_comm ..
def rf (k : Fin 3) (x : X) : X := fun i => if i = k then -x i else x i
lemma rf_m (k) : ∃ e : X ≃ᵐ X, MeasurePreserving e ∧ ⇑e = rf k := by
  have m : MeasurePreserving (rf k) := volume_preserving_pi (f := fun i (x : ℝ) => if i = k then -x else x) fun i => by
    --> i : Fin 3  ⊢ MeasurePreserving (fun x => if i = k then -x else x) volume volume
    split_ifs; /-> h✝ : i = k  ⊢ MeasurePreserving (fun x => -x) volume volume -/ exacts [Measure.measurePreserving_neg _, .id _]
  exact ⟨.ofInvolutive (rf k) (fun x => by funext i; unfold rf; split_ifs <;> simp) m.measurable, m, rfl⟩
lemma rf_q (k x y) : sq3 (rf k x - rf k y) = sq3 (x - y) := sum_congr rfl fun i _ => by simp only [rf, Pi.sub_apply]; /-> ⊢ ((if i = k then -x i else x i) - if i = k then -y i else y i) ^ 2 = (x i - y i) ^ 2 -/ split_ifs <;> ring
def Par (c : ℕ) (f : X → ℝ) := ∀ x, f (rf 0 x) = (-1) ^ c * f x ∧ f (rf 1 x) = (-1) ^ (c/2) * f x
def xr (k l : ℕ) := (k+l)%2 + 2*((k/2+l/2)%2)
lemma npw {a b : ℕ} (h : a % 2 = b % 2) : (-1:ℝ)^a = (-1)^b := by rw [neg_one_pow_eq_pow_mod_two, h, ← neg_one_pow_eq_pow_mod_two]
lemma Par.mul {a b f g} (p : Par a f) (q : Par b g) : Par (xr a b) fun x => f x * g x := fun x => by
  --> ⊢ (fun x => f x * g x) (rf 0 x) = (-1) ^ xr a b * (fun x => f x * g x) x ∧ (fun x => f x * g x) (rf 1 x) = (-1) ^ (xr a b / 2) * (fun x => f x * g x) x
  simp only [p x, q x]; rw [npw (a := xr a b) (b := a+b) (by unfold xr; omega), npw (a := xr a b/2) (b := a/2+b/2) (by unfold xr; omega)]; /-> ⊢ (-1) ^ a * f x * ((-1) ^ b * g x) = (-1) ^ (a + b) * (f x * g x) ∧ (-1) ^ (a / 2) * f x * ((-1) ^ (b / 2) * g x) = (-1) ^ (a / 2 + b / 2) * (f x * g x) -/ constructor <;> ring
lemma pf_p {c i j} (E k) (h : i%2 = c%2) (h' : j%2 = c/2%2) : Par c (pf E i j k) := fun x => by
  --> ⊢ pf E i j k (rf 0 x) = (-1) ^ c * pf E i j k x ∧ pf E i j k (rf 1 x) = (-1) ^ (c / 2) * pf E i j k x
  rw [← npw h, ← npw h']; simp [pf, rf, g1, neg_pow (x _)]; constructor <;> ring
lemma Orb.par (p : Orb) (c) (h : ∀ a < p.n, p.i a % 2 = c%2 ∧ p.j a % 2 = c/2%2) : Par c p.f.1.1 := fun x => by
  --> ⊢ ↑↑p.f (rf 0 x) = (-1) ^ c * ↑↑p.f x ∧ ↑↑p.f (rf 1 x) = (-1) ^ (c / 2) * ↑↑p.f x
  simp only [p.v, mul_sum]; /-> ⊢ ∑ a ∈ range p.n, p.c a * pf (p.E a) (p.i a) (p.j a) (p.k a) (rf 0 x) = ∑ i ∈ range p.n, (-1) ^ c * (p.c i * pf (p.E i) (p.i i) (p.j i) (p.k i) x) ∧ ∑ a ∈ range p.n, p.c a * pf (p.E a) (p.i a) (p.j a) (p.k a) (rf 1 x) = ∑ i ∈ range p.n, (-1) ^ (c / 2) * (p.c i * pf (p.E i) (p.i i) (p.j i) (p.k i) x) -/ constructor <;> refine sum_congr rfl fun a m => ?_ <;> simp only [pf_p _ _ (h a (mem_range.1 m)).1 (h a (mem_range.1 m)).2 x] <;> ring
lemma Par.ne {a b f g} (p : Par a f) (q : Par b g) (h : a%4 ≠ b%4) : ∃ k, ∀ x y, f (rf k x) * g (rf k y) = -(f x * g y) := by
  obtain h | h : (a+b)%2 = 1%2 ∨ (a/2+b/2)%2 = 1%2 := by
    have e (a : ℕ) : a%4 = a%2+2*(a/2%2) := by omega
    rw [e a, e b] at h; clear e; generalize a/2 = c at *; generalize b/2 = d at *; /-> c d : ℕ;  h : a % 2 + 2 * (c % 2) ≠ b % 2 + 2 * (d % 2)  ⊢ (a + b) % 2 = 1 % 2 ∨ (c + d) % 2 = 1 % 2 -/ grind
  · exact ⟨0, fun x y => by simp only [p x, q y]; /-> x y : X  ⊢ (-1) ^ a * f x * ((-1) ^ b * g y) = -(f x * g y) -/ linear_combination f x * g y * npw h⟩
  · exact ⟨1, fun x y => by simp only [p x, q y]; /-> x y : X  ⊢ (-1) ^ (a / 2) * f x * ((-1) ^ (b / 2) * g y) = -(f x * g y) -/ linear_combination f x * g y * npw h⟩
lemma Par.z1 {a b} {f g : DS X} (p : Par a f.1) (q : Par b g.1) (h : a%4 ≠ b%4) : ip f g = 0 := by
  obtain ⟨k, h⟩ := p.ne q h; obtain ⟨e, m, r⟩ := rf_m k
  --> k : Fin 3;  h : ∀ (x y : X), ↑f (rf k x) * ↑g (rf k y) = -(↑f x * ↑g y);  e : X ≃ᵐ X
  --> m : MeasurePreserving (⇑e) volume volume;  r : ⇑e = rf k
  have := m.integral_comp' fun x => f.1 x * g.1 x
  --> this : ∫ (x : X), ↑f (e x) * ↑g (e x) ∂volume = ∫ (y : X), ↑f y * ↑g y ∂volume
  simp only [r, h, integral_neg] at this; rw [ip_eq]; /-> this : -∫ (a : X), ↑f a * ↑g a ∂volume = ∫ (a : X), ↑f a * ↑g a ∂volume  ⊢ ∫ (x : X), ↑f x * ↑g x = 0 -/ linarith
lemma Par.z2 {a b f g} (p : Par a f) (q : Par b g) (h : a%4 ≠ b%4) (n w t) : JJ (rk n w t) f g = 0 := by
  obtain ⟨k, h⟩ := p.ne q h; obtain ⟨e, m, r⟩ := rf_m k
  --> k : Fin 3;  h : ∀ (x y : X), f (rf k x) * g (rf k y) = -(f x * g y);  e : X ≃ᵐ X
  --> m : MeasurePreserving (⇑e) volume volume;  r : ⇑e = rf k
  have : ∫ y : X × X, rk n w t (e y.1 - e y.2) * (f (e y.1) * g (e y.2)) = JJ (rk n w t) f g := MeasurePreserving.integral_comp' (f := e.prodCongr e) (m.prod m) fun y => rk n w t (y.1 - y.2) * (f y.1 * g y.2)
  simp only [JJ, rk, r, h, rf_q, mul_neg, integral_neg] at this ⊢; /-> this : -∫ (a : X × X), (∑ x ∈ range n, w x * Real.exp (-t x * sq3 (a.1 - a.2))) * (f a.1 * g a.2) = ∫ (y : X × X), (∑ l ∈ range n, w l * Real.exp (-t l * sq3 (y.1 - y.2))) * (f y.1 * g y.2)  ⊢ ∫ (y : X × X), (∑ l ∈ range n, w l * Real.exp (-t l * sq3 (y.1 - y.2))) * (f y.1 * g y.2) = 0 -/ linarith
end

end SG
section SB
open MeasureTheory Finset Function
noncomputable section
def tp (p q : DS X) : DS (X × X) := ⟨fun y => p.1 y.1 * q.1 y.2, ((dsd p).b.comp measurable_fst).mul ((dsd q).b.comp measurable_snd), (dsd p).i.mul_prod (dsd q).i⟩
lemma blk1 (n) (R K : ℕ → ℕ → ℝ) (hR : ∀ i j, R i j = R j i) (hK : ∀ i j, K i j = K j i)
    (h : PS n fun i j => R i j - (∑ k ∈ range n, R (min i j) k * ∑ l ∈ range n, K k l * R (max i j) l) - if i = j then 0.000000000001 else 0) (z : ℕ → ℝ) :
    ∃ c : Fin n → ℝ, ∑ i ∈ range n, ∑ j ∈ range n, z i * (K i j * z j) ≤ 2 * ∑ i, c i * z i - ∑ i, ∑ j, c i * c j * R i j := by
  let r := Matrix.of fun i j : Fin n => R i j
  let k := Matrix.of fun i j : Fin n => K i j
  have rs : r.transpose = r := by ext i j; /-> i j : Fin n  ⊢ r.transpose i j = r i j -/ exact hR ..
  have ks : k.transpose = k := by ext i j; /-> i j : Fin n  ⊢ k.transpose i j = k i j -/ exact hK ..
  have s : (r * (k * r)).transpose = r * (k * r) := by simp [rs, ks, mul_assoc]
  have e (i j : Fin n) : ∑ k ∈ range n, R i k * ∑ l ∈ range n, K k l * R j l = (r * (k * r)) i j := by simp [sum_range, Matrix.mul_apply, r, k, hR j]
  have P (x) : 0 ≤ x ⬝ᵥ (r - r * (k * r) - (0.000000000001:ℝ) • (1 : Matrix _ _ ℝ)).mulVec x := by
    refine (h.fin x).trans_eq ?_; congr 2; ext i j
    --> i j : Fin n
    --> ⊢ Matrix.of (fun i j => R ↑i ↑j - ∑ k ∈ range n, R (min ↑i ↑j) k * ∑ l ∈ range n, K k l * R (max ↑i ↑j) l - if ↑i = ↑j then 1e-12 else 0) i j = (r - r * (k * r) - 1e-12 • 1) i j
    have := congrFun₂ s i j; rw [Matrix.transpose_apply] at this
    --> this : (r * (k * r)) j i = (r * (k * r)) i j
    rcases le_total i.1 j.1 with a | a <;> simp only [Matrix.of_apply, min_eq_left, min_eq_right, max_eq_left, max_eq_right, a, e] <;> simp [Matrix.one_apply, Fin.val_inj, this] <;> rfl
  --> P : ∀ (x : Fin n → ℝ), 0 ≤ x ⬝ᵥ (r - r * (k * r) - 1e-12 • 1).mulVec x
  simp only [Matrix.sub_mulVec, dotProduct_sub, ← Matrix.mulVec_mulVec, Matrix.smul_mulVec, Matrix.one_mulVec, dotProduct_smul, smul_eq_mul] at P
  --> P : ∀ (x : Fin n → ℝ), 0 ≤ x ⬝ᵥ r.mulVec x - x ⬝ᵥ r.mulVec (k.mulVec (r.mulVec x)) - 1e-12 * x ⬝ᵥ x
  have nn (x : Fin n → ℝ) : 0 ≤ x ⬝ᵥ x := sum_nonneg fun _ _ => mul_self_nonneg _
  have : Injective r.mulVecLin := (injective_iff_map_eq_zero _).2 fun x (e : r.mulVec x = 0) => by
    --> x : Fin n → ℝ;  e : r.mulVec x = 0  ⊢ x = 0
    have := P x; simp only [e, Matrix.mulVec_zero, dotProduct_zero] at this; /-> this : 0 ≤ 0 - 0 - 1e-12 * x ⬝ᵥ x -/ exact dotProduct_self_eq_zero.1 (by linarith [nn x])
  obtain ⟨c, (hc : r.mulVec c = _)⟩ := LinearMap.injective_iff_surjective.1 this fun i => z i
  --> c : Fin n → ℝ;  hc : r.mulVec c = fun i => z ↑i
  refine ⟨c, ?_⟩; have p := P c
  --> p : 0 ≤ c ⬝ᵥ r.mulVec c - c ⬝ᵥ r.mulVec (k.mulVec (r.mulVec c)) - 1e-12 * c ⬝ᵥ c
  have a : ∑ i, ∑ j, c i * c j * R i j = c ⬝ᵥ r.mulVec c := by simp only [dotProduct, Matrix.mulVec, mul_sum]; /-> ⊢ ∑ i, ∑ j, c i * c j * R ↑i ↑j = ∑ x, ∑ i, c x * (r x i * c i) -/ exact sum_congr rfl fun _ _ => sum_congr rfl fun _ _ => by simp only [r, Matrix.of_apply]; /-> x✝³ : Fin n;  x✝² : x✝³ ∈ univ;  x✝¹ : Fin n;  x✝ : x✝¹ ∈ univ  ⊢ c x✝³ * c x✝¹ * R ↑x✝³ ↑x✝¹ = c x✝³ * (R ↑x✝³ ↑x✝¹ * c x✝¹) -/ ring
  rw [hc, Matrix.dotProduct_mulVec c r, ← Matrix.mulVec_transpose, rs, hc] at p; rw [a, hc]; have := nn c
  --> p : 0 ≤ ((c ⬝ᵥ fun i => z ↑i) - (fun i => z ↑i) ⬝ᵥ k.mulVec fun i => z ↑i) - 1e-12 * c ⬝ᵥ c
  --> this : 0 ≤ c ⬝ᵥ c
  --> ⊢ ∑ i ∈ range n, ∑ j ∈ range n, z i * (K i j * z j) ≤ 2 * ∑ i, c i * z ↑i - c ⬝ᵥ fun i => z ↑i
  simp only [dotProduct, Matrix.mulVec, sum_range, ← mul_sum, k, Matrix.of_apply] at p this ⊢; /-> this : 0 ≤ ∑ i, c i * c i;  p : 0 ≤ ∑ x, c x * z ↑x - ∑ i, z ↑i * ∑ i_1, K ↑i ↑i_1 * z ↑i_1 - 1e-12 * ∑ i, c i * c i  ⊢ ∑ i, z ↑i * ∑ i_1, K ↑i ↑i_1 * z ↑i_1 ≤ 2 * ∑ i, c i * z ↑i - ∑ i, c i * z ↑i -/ linarith
def sgn2 (s : ℕ) : ℝ := if s = 0 then 1 else -1
def Ksy (K : ℕ → ℕ → ℕ → ℕ → ℝ) (a b c d) := K a b c d + K b a d c + K c d a b + K d c b a
lemma baz {ρ : X → ℝ} (hb : Bd ρ) (hp : ∀ x, 0 < ρ x) (hW : Bd fun x => (ρ x)⁻¹) (hs : ∀ f g, JJ ρ f g = JJ ρ g f) (φ : ℕ → DS X) (M : ℕ) (cl : ℕ → ℕ → ℕ) (c4 : ∀ a b, cl a b < 4) (cs : ∀ a b, cl a b = cl b a)
    (V K : ℕ → ℕ → ℕ → ℕ → ℝ) (hV : ∀ a b c d, V a b c d = JJ ρ (fun x => (φ a).1 x * (φ c).1 x) fun x => (φ b).1 x * (φ d).1 x)
    (V0 : ∀ a b c d, cl a b ≠ cl c d → V a b c d = 0) (K0 : ∀ a < M, ∀ b < M, ∀ c < M, ∀ d < M, cl a b = cl c d ∨ K a b c d = 0)
    (n : ℕ → ℕ) (p q w : ℕ → ℕ → ℕ) (hl : ∀ k < 4, ∀ i < n k, p k i < M ∧ q k i < M ∧ cl (p k i) (q k i) = k)
    (hw : ∀ k < 4, ∀ a < M, ∀ b < M, ∑ i ∈ range (n k), ((if p k i = a ∧ q k i = b then w k i else 0) + if q k i = a ∧ p k i = b then w k i else 0) = if cl a b = k then 2 else 0)
    (R Kb : ℕ → ℕ → ℕ → ℕ → ℝ) (hR : ∀ k s i j, R k s i j = 2 * (V (p k i) (q k i) (p k j) (q k j) + sgn2 s * V (p k i) (q k i) (q k j) (p k j)) + if i = j then 0.0000001 else 0)
    (hK : ∀ k s i j, Kb k s i j = (Ksy K (p k i) (q k i) (p k j) (q k j) + sgn2 s * Ksy K (p k i) (q k i) (q k j) (p k j)) * w k i * w k j / 32)
    (h : ∀ k < 4, ∀ s < 2, PS (n k) fun i j => R k s i j - (∑ a ∈ range (n k), R k s (min i j) a * ∑ l ∈ range (n k), Kb k s a l * R k s (max i j) l) - if i = j then 0.000000000001 else 0) (u : DS (X × X)) :
    S4 M (fun a b c d => Ksy K a b c d / 4 * (ip (tp (φ a) (φ b)) u * ip (tp (φ c) (φ d)) u)) ≤ ∫ y, (ρ (y.1 - y.2))⁻¹ * u.1 y ^ 2 := by
  obtain ⟨z, hz⟩ : ∃ z : ℕ → ℕ → ℝ, ∀ a b, ip (tp (φ a) (φ b)) u = z a b := ⟨_, fun _ _ => rfl⟩
  simp only [hz]
  --> ⊢ (S4 M fun a b c d => Ksy K a b c d / 4 * (z a b * z c d)) ≤ ∫ (y : X × X), (ρ (y.1 - y.2))⁻¹ * ↑u y ^ 2
  have V1 (a b c d) : V a b c d = V b a d c := by rw [hV, hs, hV]
  have V2 (a b c d) : V a b c d = V c d a b := by simp only [hV, mul_comm]
  let Z (k s i) := z (p k i) (q k i) + sgn2 s * z (q k i) (p k i)
  have L (k) (hk : k < 4) (f : ℕ → ℕ → ℝ) : ∑ a ∈ range M, ∑ b ∈ range M, (if cl a b = k then 2 else 0 : ℕ) * f a b = ∑ i ∈ range (n k), w k i * (f (p k i) (q k i) + f (q k i) (p k i)) := by
    rw [sum_congr rfl fun a x => (sum_congr rfl fun b y => by rw [← hw k hk a (mem_range.1 x) b (mem_range.1 y), Nat.cast_sum, sum_mul]).trans sum_comm, sum_comm]
    --> ⊢ ∑ y ∈ range (n k), ∑ x ∈ range M, ∑ x_1 ∈ range M, ↑((if p k y = x ∧ q k y = x_1 then w k y else 0) + if q k y = x ∧ p k y = x_1 then w k y else 0) * f x x_1 = …
    refine sum_congr rfl fun i m => ?_; /-> i : ℕ;  m : i ∈ range (n k)  ⊢ ∑ x ∈ range M, ∑ x_1 ∈ range M, ↑((if p k i = x ∧ q k i = x_1 then w k i else 0) + if q k i = x ∧ p k i = x_1 then w k i else 0) * f x x_1 = … -/ simp [add_mul, sum_add_distrib, ite_and, hl k hk i (mem_range.1 m), mul_add]
  have E : S4 M (fun a b c d => Ksy K a b c d / 4 * (z a b * z c d)) = ∑ k ∈ range 4, ∑ s ∈ range 2, ∑ i ∈ range (n k), ∑ j ∈ range (n k), Z k s i * (Kb k s i j * Z k s j) := by
    trans ∑ k ∈ range 4, ∑ a ∈ range M, ∑ b ∈ range M, (if cl a b = k then 2 else 0 : ℕ) * ∑ c ∈ range M, ∑ d ∈ range M, (if cl c d = k then 2 else 0 : ℕ) * (Ksy K a b c d * z a b * z c d / 16)
    --> ⊢ … = ∑ k ∈ range 4, ∑ a ∈ range M, ∑ b ∈ range M, ↑(if cl a b = k then 2 else 0) * ∑ c ∈ range M, ∑ d ∈ range M, ↑(if cl c d = k then 2 else 0) * (Ksy K a b c d * z a b * z c d / 16)
    · rw [sum_comm]; refine sum_congr rfl fun a ha => ?_; rw [sum_comm (s := range 4)]; refine sum_congr rfl fun b hb => ?_
      --> a : ℕ;  ha : a ∈ range M;  b : ℕ;  hb : b ∈ range M
      --> ⊢ ∑ c ∈ range M, ∑ d ∈ range M, (fun a b c d => Ksy K a b c d / 4 * (z a b * z c d)) a b c d = ∑ x ∈ range 4, ↑(if cl a b = x then 2 else 0) * ∑ c ∈ range M, ∑ d ∈ range M, ↑(if cl c d = x then 2 else 0) * …
      rw [sum_eq_single_of_mem (cl a b) (mem_range.2 (c4 a b)) (fun k _ e => by simp [e.symm])]; simp only [mul_sum]
      --> ⊢ ∑ x ∈ range M, ∑ x_1 ∈ range M, Ksy K a b x x_1 / 4 * (z a b * z x x_1) = ∑ x ∈ range M, ∑ i ∈ range M, ↑(if True then 2 else 0) * (↑(if cl x i = cl a b then 2 else 0) * (Ksy K a b x i * z a b * z x i / 16))
      refine sum_congr rfl fun c hc => sum_congr rfl fun d hd => ?_
      --> c : ℕ;  hc : c ∈ range M;  d : ℕ;  hd : d ∈ range M
      --> ⊢ Ksy K a b c d / 4 * (z a b * z c d) = ↑(if True then 2 else 0) * (↑(if cl c d = cl a b then 2 else 0) * (Ksy K a b c d * z a b * z c d / 16))
      rw [mem_range] at ha hb hc hd; by_cases e : cl c d = cl a b
      --> ha : a < M;  hb : b < M;  hc : c < M;  hd : d < M;  e : cl c d = cl a b
      · simp [e]; /-> ⊢ Ksy K a b c d / 4 * (z a b * z c d) = 2 * (2 * (Ksy K a b c d * z a b * z c d / 16)) -/ ring
      --> ha : a < M;  hb : b < M;  hc : c < M;  hd : d < M;  e : ¬cl c d = cl a b
      · simp [e, Ksy, (K0 a ha b hb c hc d hd).resolve_left (Ne.symm e), (K0 c hc d hd a ha b hb).resolve_left e, (K0 b hb a ha d hd c hc).resolve_left (by rw [cs b, cs d]; exact Ne.symm e), (K0 d hd c hc b hb a ha).resolve_left (by rwa [cs b, cs d])]
    --> ⊢ ∑ k ∈ range 4, ∑ a ∈ range M, ∑ b ∈ range M, ↑(if cl a b = k then 2 else 0) * ∑ c ∈ range M, ∑ d ∈ range M, ↑(if cl c d = k then 2 else 0) * (Ksy K a b c d * z a b * z c d / 16) = …
    · refine sum_congr rfl fun k m => ?_; simp only [L k (mem_range.1 m)]
      --> k : ℕ;  m : k ∈ range 4  ⊢ (long)
      simp only [sum_range_succ, sum_range_zero, zero_add, ← sum_add_distrib, mul_sum]
      exact sum_congr rfl fun _ _ => sum_congr rfl fun _ _ => by simp only [hK, Z, Ksy, sgn2, one_ne_zero, if_true, if_false]; /-> x✝² : x✝³ ∈ range (n k);  x✝ : x✝¹ ∈ range (n k)  ⊢ (long) -/ ring
  choose c hc using fun b : Fin 4 × Fin 2 => blk1 (n b.1) (R b.1 b.2) (Kb b.1 b.2)
    (fun i j => by rw [hR, hR, V2, V2 _ _ (q _ j), V1 (q _ j)]; simp only [eq_comm]) (fun i j => by simp only [hK, Ksy]; ring) (h _ b.1.2 _ b.2.2) (Z b.1 b.2)
  --> c : (b : Fin 4 × Fin 2) → Fin (n ↑b.1) → ℝ
  --> hc : ∀ (b : Fin 4 × Fin 2), ∑ i ∈ range (n ↑b.1), ∑ j ∈ range (n ↑b.1), Z (↑b.1) (↑b.2) i * (Kb (↑b.1) (↑b.2) i j * Z (↑b.1) (↑b.2) j) ≤ 2 * ∑ i, c b i * Z ↑b.1 ↑b.2 ↑i - ∑ i, ∑ j, c b i * c b j * R ↑b.1 ↑b.2 ↑i ↑j
  let T (a b) := (tp (φ a) (φ b)).1
  let v (b : Fin 4 × Fin 2) (i y) := T (p b.1 i) (q b.1 i) y + sgn2 b.2 * T (q b.1 i) (p b.1 i) y
  have i0 (a b) : HI (fun y => T a b y * u.1 y) (z a b) := ⟨((dsd _).mul (dsd u)).i, hz a b⟩
  have i1 (b i) : HI (fun y => v b i y * u.1 y) (Z b.1 b.2 i) := ((i0 _ _).add ((i0 _ _).c _)).cg (fun y => by simp only [v]; ring) rfl
  have i2 (a b c d) : HI (fun y => ρ (y.1 - y.2) * (T a b y * T c d y)) (V a b c d) := ⟨(hb.comp (by fun_prop)).int ((dsd _).mul (dsd _)).i, by rw [hV]; /-> hc : ∀ (b : Fin 4 × Fin 2), … ≤ 2 * ∑ i, c✝ b i * Z ↑b.1 ↑b.2 ↑i - ∑ i, ∑ j, c✝ b i * c✝ b j * R ↑b.1 ↑b.2 ↑i ↑j;  a b c d : ℕ  ⊢ ∫ (x : X × X), ρ (x.1 - x.2) * (T a b x * T c d x) = JJ ρ (fun x => ↑(φ a) x * ↑(φ c) x) fun x => ↑(φ b) x * ↑(φ d) x -/ exact congrArg _ (funext fun y => by simp only [T, tp]; /-> y : X × X  ⊢ ρ (y.1 - y.2) * (↑(φ a) y.1 * ↑(φ b) y.2 * (↑(φ c) y.1 * ↑(φ d) y.2)) = ρ (y.1 - y.2) * (↑(φ a) y.1 * ↑(φ c) y.1 * (↑(φ b) y.2 * ↑(φ d) y.2)) -/ ring)⟩
  have i3 (b b' : Fin 4 × Fin 2) (i : Fin (n b.1)) (j : Fin (n b'.1)) : HI (fun y => ρ (y.1 - y.2) * (v b i y * v b' j y)) (if b = b' then R b.1 b.2 i j - if i.1 = j then 0.0000001 else 0 else 0) := by
    refine ((((i2 (p b.1 i) (q b.1 i) (p b'.1 j) (q b'.1 j)).add ((i2 (p b.1 i) (q b.1 i) (q b'.1 j) (p b'.1 j)).c (sgn2 b'.2))).add ((i2 (q b.1 i) (p b.1 i) (p b'.1 j) (q b'.1 j)).c (sgn2 b.2))).add ((i2 (q b.1 i) (p b.1 i) (q b'.1 j) (p b'.1 j)).c (sgn2 b.2 * sgn2 b'.2))).cg (fun y => by simp only [v]; ring) ?_
    --> ⊢ V (p ↑b.1 ↑i) (q ↑b.1 ↑i) (p ↑b'.1 ↑j) (q ↑b'.1 ↑j) + sgn2 ↑b'.2 * V (p ↑b.1 ↑i) (q ↑b.1 ↑i) (q ↑b'.1 ↑j) (p ↑b'.1 ↑j) + sgn2 ↑b.2 * V (q ↑b.1 ↑i) (p ↑b.1 ↑i) (p ↑b'.1 ↑j) (q ↑b'.1 ↑j) + sgn2 ↑b.2 * sgn2 ↑b'.2 * V (q ↑b.1 ↑i) (p ↑b.1 ↑i) (q ↑b'.1 ↑j) (p ↑b'.1 ↑j) = if b = b' then … else 0
    simp only [V1 (q b.1 i), hR, add_sub_cancel_right]
    --> ⊢ … + sgn2 ↑b.2 * V (p ↑b.1 ↑i) (q ↑b.1 ↑i) (q ↑b'.1 ↑j) (p ↑b'.1 ↑j) + sgn2 ↑b.2 * sgn2 ↑b'.2 * V (p ↑b.1 ↑i) (q ↑b.1 ↑i) (p ↑b'.1 ↑j) (q ↑b'.1 ↑j) = if b = b' then 2 * (V (p ↑b.1 ↑i) (q ↑b.1 ↑i) (p ↑b.1 ↑j) (q ↑b.1 ↑j) + sgn2 ↑b.2 * V (p ↑b.1 ↑i) (q ↑b.1 ↑i) (q ↑b.1 ↑j) (p ↑b.1 ↑j)) else 0
    have x := (hl _ b.1.2 _ i.2).2.2; have y := (hl _ b'.1.2 _ j.2).2.2
    --> x : cl (p ↑b.1 ↑i) (q ↑b.1 ↑i) = ↑b.1;  y : cl (p ↑b'.1 ↑j) (q ↑b'.1 ↑j) = ↑b'.1
    obtain ⟨k, s⟩ := b; obtain ⟨l, t⟩ := b'; by_cases e : k = l
    --> k : Fin 4;  s : Fin 2;  i : Fin (n ↑(k, s).1);  x : cl (p ↑(k, s).1 ↑i) (q ↑(k, s).1 ↑i) = ↑(k, s).1
    --> l : Fin 4;  t : Fin 2;  j : Fin (n ↑(l, t).1);  y : cl (p ↑(l, t).1 ↑j) (q ↑(l, t).1 ↑j) = ↑(l, t).1
    --> e : k = l  ⊢ (long)
    · subst e; /-> j : Fin (n ↑(k, t).1);  y : cl (p ↑(k, t).1 ↑j) (q ↑(k, t).1 ↑j) = ↑(k, t).1  ⊢ (long) -/ fin_cases s <;> fin_cases t <;> simp [sgn2] <;> ring
    --> k : Fin 4;  s : Fin 2;  i : Fin (n ↑(k, s).1);  x : cl (p ↑(k, s).1 ↑i) (q ↑(k, s).1 ↑i) = ↑(k, s).1
    --> l : Fin 4;  t : Fin 2;  j : Fin (n ↑(l, t).1);  y : cl (p ↑(l, t).1 ↑j) (q ↑(l, t).1 ↑j) = ↑(l, t).1
    --> e : ¬k = l  ⊢ (long)
    · rw [V0 _ _ _ _ (by rw [x, y]; exact Fin.val_ne_of_ne e), V0 _ _ _ _ (by rw [x, cs, y]; exact Fin.val_ne_of_ne e)]; /-> ⊢ 0 + sgn2 ↑(l, t).2 * 0 + sgn2 ↑(k, s).2 * 0 + sgn2 ↑(k, s).2 * sgn2 ↑(l, t).2 * 0 = if (k, s) = (l, t) then 2 * (V (p ↑(k, s).1 ↑i) (q ↑(k, s).1 ↑i) (p ↑(k, s).1 ↑j) (q ↑(k, s).1 ↑j) + sgn2 ↑(k, s).2 * V (p ↑(k, s).1 ↑i) (q ↑(k, s).1 ↑i) (q ↑(k, s).1 ↑j) (p ↑(k, s).1 ↑j)) else 0 -/ simp [e]
  let g (b y) := ∑ i, c b i * v b i y
  have i4 (b b') : HI (fun y => ρ (y.1 - y.2) * (g b y * g b' y)) (if b = b' then ∑ i, ∑ j, c b i * c b j * (R b.1 b.2 i j - if i.1 = j then 0.0000001 else 0) else 0) := by
    refine (HI.sum univ fun i _ => HI.sum univ fun j _ => (i3 b b' i j).c (c b i * c b' j)).cg (fun y => ?_) ?_
    --> y : X × X
    --> ⊢ ∑ i, ∑ i_1, c b i * c b' i_1 * (ρ (y.1 - y.2) * (v b (↑i) y * v b' (↑i_1) y)) = ρ (y.1 - y.2) * (g b y * g b' y)
    · simp only [g]; rw [sum_mul_sum]; simp only [mul_sum]; /-> ⊢ … = ∑ x, ∑ i, ρ (y.1 - y.2) * (c b x * v b (↑x) y * (c b' i * v b' (↑i) y)) -/ exact sum_congr rfl fun _ _ => sum_congr rfl fun _ _ => by ring
    --> ⊢ (∑ i, ∑ i_1, c b i * c b' i_1 * if b = b' then R ↑b.1 ↑b.2 ↑i ↑i_1 - if ↑i = ↑i_1 then 1e-7 else 0 else 0) = if b = b' then … else 0
    · by_cases e : b = b'
      --> e : b = b'
      · subst e; /-> ⊢ (∑ i, ∑ i_1, c b i * c b i_1 * if b = b then … else 0) = if b = b then … else 0 -/ simp only [if_true]
      --> e : ¬b = b'
      · simp [e]
  have F := (((HI.sum univ fun b _ => HI.sum univ fun (i : Fin (n b.1)) _ => (i1 b i).c (c b i)).c 2).add ((HI.sum univ fun b _ => HI.sum univ fun b' _ => i4 b b').c (-1))).le
    ((hW.comp (p := fun y : X × X => y.1 - y.2) (by fun_prop)).dec (dsd u).sq).hi fun y => by
      --> y : X × X
      --> ⊢ 2 * ∑ i, ∑ i_1, c i i_1 * (v i (↑i_1) y * ↑u y) + -1 * ∑ i, ∑ i_1, ρ (y.1 - y.2) * (g i y * g i_1 y) ≤ (ρ (y.1 - y.2))⁻¹ * ↑u y ^ 2
      simp only [← mul_sum, ← mul_assoc (c _ _), ← sum_mul]; change 2 * ((∑ b, g b y) * _) + _ ≤ _
      --> ⊢ 2 * ((∑ b, g b y) * ↑u y) + -1 * (ρ (y.1 - y.2) * ((∑ i, g i y) * ∑ i, g i y)) ≤ (ρ (y.1 - y.2))⁻¹ * ↑u y ^ 2
      rw [le_inv_mul_iff₀ (hp _)]; /-> ⊢ ρ (y.1 - y.2) * (2 * ((∑ b, g b y) * ↑u y) + -1 * (ρ (y.1 - y.2) * ((∑ i, g i y) * ∑ i, g i y))) ≤ ↑u y ^ 2 -/ linarith [sq_nonneg (u.1 y - ρ (y.1 - y.2) * ∑ b, g b y)]
  --> F : (2 * ∑ i, ∑ i_1, c i i_1 * Z ↑i.1 ↑i.2 ↑i_1 + -1 * ∑ i, ∑ i_1, if i = i_1 then ∑ i_2, ∑ j, c i i_2 * c i j * (R ↑i.1 ↑i.2 ↑i_2 ↑j - if ↑i_2 = ↑j then 1e-7 else 0) else 0) ≤ ∫ (x : X × X), (ρ (x.1 - x.2))⁻¹ * ↑u x ^ 2
  refine le_trans ?_ F
  --> ⊢ … ≤ 2 * ∑ i, ∑ i_1, c i i_1 * Z ↑i.1 ↑i.2 ↑i_1 + -1 * ∑ i, ∑ i_1, if i = i_1 then ∑ i_2, ∑ j, c i i_2 * c i j * (R ↑i.1 ↑i.2 ↑i_2 ↑j - if ↑i_2 = ↑j then 1e-7 else 0) else 0
  rw [E, sum_range]; simp only [sum_range (n := 2), sum_ite_eq, mem_univ, if_true]; rw [← Fintype.sum_prod_type', mul_sum, mul_sum, ← sum_add_distrib]
  --> ⊢ ∑ x, ∑ i ∈ range (n ↑x.1), ∑ j ∈ range (n ↑x.1), Z (↑x.1) (↑x.2) i * (Kb (↑x.1) (↑x.2) i j * Z (↑x.1) (↑x.2) j) ≤ ∑ x, (2 * ∑ i, c x i * Z ↑x.1 ↑x.2 ↑i + -1 * ∑ i, ∑ j, c x i * c x j * (R ↑x.1 ↑x.2 ↑i ↑j - if ↑i = ↑j then 1e-7 else 0))
  refine sum_le_sum fun b _ => (hc b).trans ?_
  --> b : Fin 4 × Fin 2;  x✝ : b ∈ univ
  --> ⊢ 2 * ∑ i, c b i * Z ↑b.1 ↑b.2 ↑i - ∑ i, ∑ j, c b i * c b j * R ↑b.1 ↑b.2 ↑i ↑j ≤ 2 * ∑ i, c b i * Z ↑b.1 ↑b.2 ↑i + -1 * ∑ i, ∑ j, c b i * c b j * (R ↑b.1 ↑b.2 ↑i ↑j - if ↑i = ↑j then 1e-7 else 0)
  simp only [mul_sub, sum_sub_distrib, Fin.val_inj, mul_ite, mul_zero, sum_ite_eq, mem_univ, if_true, ← sum_mul]
  --> ⊢ … ≤ 2 * ∑ i, c b i * Z ↑b.1 ↑b.2 ↑i + (-1 * ∑ x, ∑ x_1, c b x * c b x_1 * R ↑b.1 ↑b.2 ↑x ↑x_1 - -1 * ((∑ i, c b i * c b i) * 1e-7))
  linarith [sum_nonneg (s := univ) fun i _ => mul_self_nonneg (c b i)]
end

end SB
section SE
open MeasureTheory Finset Function
noncomputable section
def e8 (i : Fin 8) (k : Fin 3) : C8 := Pi.single i (ee k)
def en1 (i : Fin 8) (f : C8 → ℝ) (x : C8) := 1/2 * ∑ k, DD (e8 i k) f x ^ 2 + -7 * ((rr (x i - 0))⁻¹ * f x ^ 2) + -2 * ((rr (x i - RB))⁻¹ * f x ^ 2)
def en (f : C8 → ℝ) (x : C8) := ∑ i, en1 i f x + 1/2 * ∑ i, ∑ j ∈ univ.erase i, (rr (x i - x j))⁻¹ * f x ^ 2 + 14/2.874 * f x ^ 2
lemma en1_i {U f} (hU : Maj U) (N : N1 f) (i) : HI (en1 i f) (∫ x, en1 i f x) := by
  have C (R) := (coul hU N (fun x => x i - R) (by fun_prop) (e8 i) (fun k x t => by simp [e8, ee]; abel)).choose_spec.1
  --> C : ∀ (R : X), HI (fun x => (rr (x i - R))⁻¹ * f x ^ 2) ⋯.choose
  exact ⟨((((HI.sum univ fun k _ => (N.dd (e8 i k)).sq.hi).c _).add ((C 0).c _)).add ((C RB).c _)).i, rfl⟩
lemma en2_i {U} {f : C8 → ℝ} (hU : Maj U) (N : N1 f) {i j} (n : j ≠ i) : HI (fun x => (rr (x i - x j))⁻¹ * f x ^ 2) (∫ x, (rr (x i - x j))⁻¹ * f x ^ 2) ∧ ∫ x, (rr (x i - x j))⁻¹ * f x ^ 2 ≤ (∫ x, U (x i - x j) * f x ^ 2) + 4e-6 * ∑ k, ∫ x, DD (e8 i k) f x ^ 2 := by
  obtain ⟨a, b, c⟩ := coul hU N (fun x => x i - x j) (by fun_prop) (e8 i) (fun k x t => by simp [e8, ee, n]; /-> k : Fin 3;  x : C8;  t : ℝ  ⊢ x i + t • Pi.single k 1 - x j = x i - x j + t • Pi.single k 1 -/ abel)
  --> a : ℝ;  b : HI (fun x => (rr (x i - x j))⁻¹ * f x ^ 2) a
  --> c : a ≤ (∫ (x : C8), U (x i - x j) * f x ^ 2) + 4e-6 * ∑ k, ∫ (x : C8), DD (e8 i k) f x ^ 2
  rw [b.e]; /-> ⊢ HI … a ∧ a ≤ … -/ exact ⟨b, c⟩
lemma ae_l (l : C8 →ₗ[ℝ] ℝ) (c) (v) (h : l v ≠ c) : ∀ᵐ x, l x ≠ c := by
  have := Measure.addHaar_affineSubspace volume ((affineSpan ℝ {c}).comap l.toAffineMap) fun e => h (by have : v ∈ (affineSpan ℝ {c}).comap l.toAffineMap := e ▸ trivial; /-> e : AffineSubspace.comap l.toAffineMap (affineSpan ℝ {c}) = ⊤  ⊢ l v = c -/ simpa using this)
  --> this : volume ↑(AffineSubspace.comap l.toAffineMap (affineSpan ℝ {c})) = 0
  rw [ae_iff]; convert this using 2; ext; /-> ⊢ x✝ ∈ {a | ¬l a ≠ c} ↔ x✝ ∈ ↑(AffineSubspace.comap l.toAffineMap (affineSpan ℝ {c})) -/ simp
lemma cs_c {Y} [NormedAddCommGroup Y] [ProperSpace Y] {f : C8 → ℝ} (h : HasCompactSupport f) (g : Y → C8) (k : ∀ y, ‖y‖ ≤ ‖g y‖) : HasCompactSupport fun y => f (g y) := by
  obtain ⟨R, _, r⟩ := h.exists_pos_le_norm
  --> R : ℝ;  left✝ : 0 < R;  r : ∀ (x : C8), R ≤ ‖x‖ → f x = 0
  exact .intro (isCompact_closedBall 0 R) fun y m => r _ (by simp at m; /-> y : Y;  m : R < ‖y‖  ⊢ R ≤ ‖g y‖ -/ linarith [k y])
section
variable (ψ : DS C8) (sm : ContDiff ℝ (⊤:ℕ∞) ψ.1) (cs : HasCompactSupport ψ.1) (φ : ℕ → DS X) (M : ℕ) {U : X → ℝ} (hU : Maj U) (h1 : ip ψ ψ = 1)
lemma hip (f : DS C8) : HI (fun x => ψ.1 x * f.1 x) (ip ψ f) := ((dsd ψ).mul (dsd f)).hi
include sm cs hU h1
lemma lift1 (K : ℕ → ℕ → ℝ) (e) (h : ∀ u : NS, ∑ i ∈ range M, ∑ j ∈ range M, K i j * (ip (φ i) u.1 * ip (φ j) u.1) ≤ ∫ x, d1 e u.1.1 x) :
    ∑ a ∈ range M, ∑ b ∈ range M, K a b * ga ψ (φ a) (φ b) ≤ ∑ i, ((∫ x, en1 i ψ x) + e) := by
  simp only [ga, mul_sum, ← sc8 (range M)]; refine sum_le_sum fun i _ => ?_
  --> i : Fin 8;  x✝ : i ∈ univ
  --> ⊢ ∑ a ∈ range M, ∑ a_1 ∈ range M, K a a_1 * (ip ψ) ((EE i (φ a) (φ a_1)) ψ) ≤ (∫ (x : C8), en1 i (↑ψ) x) + e
  refine sl1 i (HI.sum _ fun a _ => HI.sum _ fun b _ => (hip ψ _).c _) (((en1_i hU (n1_cs sm cs) i).add ((hip ψ ψ).c e)).cg (fun _ => rfl) (by rw [h1, mul_one])) fun x => ?_
  --> x : Fin 8 → X
  --> ⊢ ∫ (y : X), ∑ i_1 ∈ range M, ∑ i_2 ∈ range M, K i_1 i_2 * (↑ψ (update x i y) * ↑((EE i (φ i_1) (φ i_2)) ψ) (update x i y)) ≤ ∫ (y : X), en1 i (↑ψ) (update x i y) + e * (↑ψ (update x i y) * ↑ψ (update x i y))
  have N : N1 fun y => ψ.1 (update x i y) := n1_cs (sm.comp (contDiff_update _ x i)) (cs_c cs _ fun y => by simpa using norm_le_pi_norm (update x i y) i)
  have D (k y) : DD (ee k) (fun y => ψ.1 (update x i y)) y = DD (e8 i k) ψ.1 (update x i y) := DD_of N.df (by
    --> k : Fin 3;  y : X
    --> ⊢ HasDerivAt (fun t => ↑ψ (update x i (y + t • ee k))) (DD (e8 i k) (↑ψ) (update x i y)) 0
    have e (t : ℝ) : update x i (y + t • ee k) = update x i y + t • e8 i k := by funext j; /-> j : Fin 8  ⊢ update x i (y + t • ee k) j = (update x i y + t • e8 i k) j -/ by_cases e : j = i <;> simp [e8, e]
    simp only [e]; /-> ⊢ HasDerivAt (fun t => ↑ψ (update x i y + t • e8 i k)) (DD (e8 i k) (↑ψ) (update x i y)) 0 -/ exact DD_line (n1_cs sm cs).df _ _)
  refine le_trans (le_of_eq ?_) ((h ⟨⟨_, N.d⟩, N⟩).trans_eq ?_)
  --> ⊢ … = ∑ i_1 ∈ range M, ∑ j ∈ range M, K i_1 j * ((ip (φ i_1)) ↑⟨⟨fun y => ↑ψ (update x i y), ⋯⟩, N⟩ * (ip (φ j)) ↑⟨⟨fun y => ↑ψ (update x i y), ⋯⟩, N⟩)
  · refine (HI.sum _ fun a _ => HI.sum _ fun b _ => HI.c ?_ _).e
    --> a : ℕ;  x✝¹ : a ∈ range M;  b : ℕ;  x✝ : b ∈ range M
    --> ⊢ HI (fun y => ↑ψ (update x i y) * ↑((EE i (φ a) (φ b)) ψ) (update x i y)) ((ip (φ a)) … * (ip (φ b)) …)
    exact (((dsd (φ a)).mul N.d).hi.c (amp i (φ b) ψ x)).cg (fun y => by simp only [EE_v, amp_u, update_self]; ring) (mul_comm ..)
  --> ⊢ ∫ (x_1 : X), d1 e (↑↑⟨⟨fun y => ↑ψ (update x i y), ⋯⟩, N⟩) x_1 = …
  · simp only [d1, en1, D, update_self, pow_two]
lemma lift2 (K : ℕ → ℕ → ℕ → ℕ → ℝ) {W : X → ℝ} (hW : Bd W) (η) (hη : ∀ x, rr x ≠ 0 → W x ≤ (rr x)⁻¹ + η)
    (h : ∀ u : DS (X × X), S4 M (fun a b c d => K a b c d * (ip (tp (φ a) (φ b)) u * ip (tp (φ c) (φ d)) u)) ≤ ∫ y, W (y.1 - y.2) * u.1 y ^ 2) :
    S4 M (fun a b c d => K a b c d * Ga ψ (φ a) (φ b) (φ c) (φ d)) ≤ ∑ i, ∑ j ∈ univ.erase i, ((∫ x, (rr (x i - x j))⁻¹ * ψ.1 x ^ 2) + η) := by
  simp only [S4, Ga, mul_sum, ← sc8 (range M)]; refine sum_le_sum fun i _ => sum_le_sum fun j m => ?_
  --> i : Fin 8;  x✝ : i ∈ univ;  j : Fin 8;  m : j ∈ univ.erase i
  --> ⊢ ∑ a ∈ range M, ∑ a_1 ∈ range M, ∑ a_2 ∈ range M, ∑ a_3 ∈ range M, K a a_1 a_2 a_3 * (ip ψ) ((EE i (φ a) (φ a_2)) ((EE j (φ a_1) (φ a_3)) ψ)) ≤ … + η
  have n := (ne_of_mem_erase m).symm
  --> n : i ≠ j
  have I := ((hW.comp (p := fun x : C8 => x i - x j) (by fun_prop)).dec (dsd ψ).sq).hi
  --> I : HI (fun x => W (x i - x j) * ↑ψ x ^ 2) (∫ (x : C8), W (x i - x j) * ↑ψ x ^ 2)
  refine le_trans (sl2 n (HI.sum _ fun a _ => HI.sum _ fun b _ => HI.sum _ fun c _ => HI.sum _ fun d _ => (hip ψ _).c _) I fun x => ?_) (I.ale (((en2_i hU (n1_cs sm cs) n.symm).1.add ((hip ψ ψ).c η)).cg (fun _ => rfl) (by rw [h1, mul_one])) ?_)
  --> x : Fin 8 → X
  --> ⊢ ∫ (y : X) (z : X), ∑ i_1 ∈ range M, ∑ i_2 ∈ range M, ∑ i_3 ∈ range M, ∑ i_4 ∈ range M, K i_1 i_2 i_3 i_4 * (↑ψ (update (update x i y) j z) * ↑((EE i (φ i_1) (φ i_3)) ((EE j (φ i_2) (φ i_4)) ψ)) (update (update x i y) j z)) ≤ ∫ (y : X) (z : X), W (update (update x i y) j z i - update (update x i y) j z j) * ↑ψ (update (update x i y) j z) ^ 2
  · have : (volume : Measure (X × X)).IsAddHaarMeasure := Measure.prod.instIsAddHaarMeasure _ _
    have N : Dec fun y : X × X => ψ.1 (update (update x i y.1) j y.2) := dec_cs (sm.continuous.comp (by fun_prop)) (cs_c cs _ fun y => norm_prod_le_iff.2
      ⟨by simpa [n] using norm_le_pi_norm (update (update x i y.1) j y.2) i, by simpa using norm_le_pi_norm (update (update x i y.1) j y.2) j⟩)
    have it {F : X → X → ℝ} {a} (h : HI (fun y : X × X => F y.1 y.2) a) : ∫ y, ∫ z, F y z = a := (integral_prod _ h.i).symm.trans h.e
    refine le_trans (le_of_eq (it ?_)) ((h ⟨_, N⟩).trans_eq (it ?_).symm)
    --> ⊢ HI (fun y => ∑ i_1 ∈ range M, ∑ i_2 ∈ range M, ∑ i_3 ∈ range M, ∑ i_4 ∈ range M, K i_1 i_2 i_3 i_4 * (↑ψ (update (update x i y.1) j y.2) * … (update (update x i y.1) j y.2))) (S4 M fun a b c d => K a b c d * ((ip (tp (φ a) (φ b))) ⟨fun y => ↑ψ (update (update x i y.1) j y.2), N⟩ * (ip (tp (φ c) (φ d))) ⟨fun y => ↑ψ (update (update x i y.1) j y.2), N⟩))
    · refine HI.sum _ fun a _ => HI.sum _ fun b _ => HI.sum _ fun c _ => HI.sum _ fun d _ => HI.c ?_ _
      --> a : ℕ;  x✝³ : a ∈ range M;  b : ℕ;  x✝² : b ∈ range M;  c : ℕ;  x✝¹ : c ∈ range M;  d : ℕ
      --> x✝ : d ∈ range M
      --> ⊢ HI (fun y => ↑ψ (update (update x i y.1) j y.2) * ↑((EE i (φ a) (φ c)) ((EE j (φ b) (φ d)) ψ)) (update (update x i y.1) j y.2)) …
      refine (((dsd (tp (φ a) (φ b))).mul N).hi.c (ip (tp (φ c) (φ d)) ⟨_, N⟩)).cg (fun y => ?_) (mul_comm ..)
      --> y : X × X
      --> ⊢ … * (↑(tp (φ a) (φ b)) y * ↑ψ (update (update x i y.1) j y.2)) = ↑ψ (update (update x i y.1) j y.2) * ↑((EE i (φ a) (φ c)) ((EE j (φ b) (φ d)) ψ)) (update (update x i y.1) j y.2)
      have e (a b) : update (update (update (update x i y.1) j y.2) i a) j b = update (update x i a) j b := by funext k; simp only [update_apply]; /-> k : Fin 8  ⊢ (if k = j then b else if k = i then a else if k = j then y.2 else if k = i then y.1 else x k) = if k = j then b else if k = i then a else x k -/ split_ifs <;> rfl
      simp only [EE_2 n, e, update_self, update_of_ne n, ip_eq, tp]; /-> ⊢ (∫ (x_1 : X × X), ↑(φ c) x_1.1 * ↑(φ d) x_1.2 * ↑ψ (update (update x i x_1.1) j x_1.2)) * (↑(φ a) y.1 * ↑(φ b) y.2 * ↑ψ (update (update x i y.1) j y.2)) = ↑ψ (update (update x i y.1) j y.2) * (↑(φ a) y.1 * ↑(φ b) y.2 * ∫ (x_1 : X × X), ↑(φ c) x_1.1 * ↑(φ d) x_1.2 * ↑ψ (update (update x i x_1.1) j x_1.2)) -/ ring
    --> ⊢ HI (fun y => W (update (update x i y.1) j y.2 i - update (update x i y.1) j y.2 j) * ↑ψ (update (update x i y.1) j y.2) ^ 2) (∫ (y : X × X), W (y.1 - y.2) * ↑⟨fun y => ↑ψ (update (update x i y.1) j y.2), N⟩ y ^ 2)
    · simp only [update_self, update_of_ne n]; /-> ⊢ HI (fun y => W (y.1 - y.2) * …) (∫ (y : X × X), W (y.1 - y.2) * ↑ψ (update (update x i y.1) j y.2) ^ 2) -/ exact ((hW.comp (p := fun y : X × X => y.1 - y.2) (by fun_prop)).dec N.sq).hi
  --> ⊢ ∀ᵐ (x : C8), W (x i - x j) * ↑ψ x ^ 2 ≤ (rr (x i - x j))⁻¹ * ↑ψ x ^ 2 + η * (↑ψ x * ↑ψ x)
  filter_upwards [ae_l ⟨⟨fun x => x i 0 - x j 0, fun _ _ => by simp; ring⟩, fun _ _ => by simp; ring⟩ 0 (e8 i 0) (by simp [e8, ee, n.symm])] with x e
  --> x : C8;  e : { toFun := fun x => x i 0 - x j 0, map_add' := ⋯, map_smul' := ⋯ } x ≠ 0
  linarith [mul_le_mul_of_nonneg_right (hη (x i - x j) (rr_ne (k := 0) e)) (sq_nonneg (ψ.1 x))]
end
lemma en_e {U f} (hU : Maj U) (N : N1 f) : ∫ x, en f x = (∑ i, ∫ x, en1 i f x) + 1/2 * (∑ i, ∑ j ∈ univ.erase i, ∫ x, (rr (x i - x j))⁻¹ * f x ^ 2) + 14/2.874 * ∫ x, f x ^ 2 :=
  (((HI.sum _ fun i _ => en1_i hU N i).add ((HI.sum _ fun i _ => HI.sum _ fun j m => (en2_i hU N (ne_of_mem_erase m)).1).c _)).add (N.d.sq.hi.c _)).e
lemma ksy_e (ψ) (φ : ℕ → DS X) (M K) : S4 M (fun a b c d => Ksy K a b c d / 4 * Ga ψ (φ a) (φ b) (φ c) (φ d)) = S4 M (fun a b c d => K a b c d * Ga ψ (φ a) (φ b) (φ c) (φ d)) := by
  have x (f) : S4 M f = S4 M fun a b c d => f b a d c := by rw [S4a, S4c]
  have y (f) : S4 M f = S4 M fun a b c d => f c d a b := by rw [S4b, S4a, S4c, S4b]
  have t (f) : S4 M f = S4 M fun a b c d => Ksy f a b c d / 4 := by
    have a := x f; have b := y f; have c := x fun a b c d => f c d a b
    --> a : S4 M f = S4 M fun a b c d => f b a d c;  b : S4 M f = S4 M fun a b c d => f c d a b
    --> c : (S4 M fun a b c d => f c d a b) = S4 M fun a b c d => f d c b a
    simp only [S4, Ksy, ← sum_div, sum_add_distrib] at a b c ⊢; linarith
  have G (p q r s) : Ga ψ p q r s = Ga ψ r s p q := sum_congr rfl fun i _ => sum_congr rfl fun j m => by rw [ip_s, EE_a, EE_a, EE_c (ne_of_mem_erase m)]
  refine Eq.trans (congrArg (S4 M) ?_) (t _).symm; funext a b c d
  --> a b c d : ℕ  ⊢ … = Ksy (fun a b c d => …) a b c d / 4
  simp only [Ksy]; rw [Ga_s ψ (φ b), Ga_s ψ (φ d), G (φ c)]; /-> ⊢ (K a b c d + K b a d c + K c d a b + K d c b a) / 4 * Ga ψ (φ a) (φ b) (φ c) (φ d) = (… + K b a d c * Ga ψ (φ a) (φ b) (φ c) (φ d) + K c d a b * Ga ψ (φ a) (φ b) (φ c) (φ d) + K d c b a * Ga ψ (φ a) (φ b) (φ c) (φ d)) / 4 -/ ring
def rot (c s : ℝ) (r : X) : X := ![c * r 0 - s * r 1, s * r 0 + c * r 1, r 2]
def Iso (g : X → X) := ∀ x y, g x 2 = x 2 ∧ g x 0 * g y 0 + g x 1 * g y 1 = x 0 * y 0 + x 1 * y 1
lemma Iso.q {g} (h : Iso g) (x) : sq3 (g x) = sq3 x := by simp only [sq3, Fin.sum_univ_three, pow_two, h x x]
def Sy (f : C8 → ℝ) := Pa f ∧ (∀ j : Fin 8, 5 ≤ j.val → ∀ x, f x = ∑ i : Fin 8 with i.val < 5, f (x ∘ Equiv.swap i j)) ∧ ∀ g, Iso g → ∀ x, f (g ∘ x) = f x
lemma Sy.mul {f} (h : Sy f) (b : ℝ → ℝ) : Sy fun x => b (∑ i, sq3 (x i)) * f x := by
  have e (x : C8) (i j : Fin 8) := Equiv.sum_comp (Equiv.swap i j) fun k => sq3 (x k)
  --> e : ∀ (x : C8) (i j : Fin 8), ∑ i_1, sq3 (x ((Equiv.swap i j) i_1)) = ∑ i, sq3 (x i)
  refine ⟨fun i j a c x => ?_, fun j a x => ?_, fun g a x => ?_⟩ <;> simp only [comp_apply, e]
  --> i j : Fin 8;  a : i ≠ j;  c : ↑i < 5 ↔ ↑j < 5;  x : Fin 8 → X
  --> ⊢ b (∑ i, sq3 (x i)) * f (x ∘ ⇑(Equiv.swap i j)) = -(b (∑ i, sq3 (x i)) * f x)
  · rw [h.1 i j a c, mul_neg]
  --> j : Fin 8;  a : 5 ≤ ↑j;  x : C8
  --> ⊢ b (∑ i, sq3 (x i)) * f x = ∑ x_1 with ↑x_1 < 5, b (∑ i, sq3 (x i)) * f (x ∘ ⇑(Equiv.swap x_1 j))
  · rw [← mul_sum, ← h.2.1 j a]
  --> g : X → X;  a : Iso g;  x : Fin 8 → X
  --> ⊢ b (∑ x_1, sq3 (g (x x_1))) * f (g ∘ x) = b (∑ i, sq3 (x i)) * f x
  · simp only [a.q, h.2.2 g a]
def NA : X := ![0, 0, -0.639]
def TL : (Fin 8 → Space) ≃L[ℝ] C8 := ContinuousLinearEquiv.piCongrRight fun _ => EuclideanSpace.equiv (Fin 3) ℝ
def TH : (Fin 8 → Space) ≃ₜ C8 := TL.toHomeomorph.trans (Homeomorph.subRight fun _ => NA)
lemma TH_v (x i k) : TH x i k = x i k - NA k := rfl
lemma TH_i (f : C8 → ℝ) : ∫ x, f (TH x) = ∫ x, f x :=
  MeasurePreserving.integral_comp (f := TH) ((measurePreserving_sub_right volume (fun _ => NA : C8)).comp (volume_preserving_pi fun _ => PiLp.volume_preserving_ofLp (Fin 3))) TH.measurableEmbedding f
lemma TH_e {f : C8 → ℝ} (d : Differentiable ℝ f) : states.energy (fun x => f (TH x)) = ∫ x, en f x := by
  rw [← TH_i]; refine congrArg (integral volume) (funext fun x => ?_)
  --> x : Fin 8 → Space
  --> ⊢ kinetic states.mass (fun x => f (TH x)) x + states.potential x * (fun x => f (TH x)) x ^ 2 = en f (TH x)
  have D (i k) : fderiv ℝ (fun x => f (TH x)) x (Pi.single i (EuclideanSpace.single k 1)) = DD (e8 i k) f (TH x) := by
    have : HasFDerivAt (fun x => f (TH x)) _ x := (d (TH x)).hasFDerivAt.comp x (TL.hasFDerivAt.sub_const fun _ => NA)
    --> this : HasFDerivAt (fun x => f (TH x)) (fderiv ℝ f (TH x) ∘SL ↑TL) x
    rw [this.fderiv]; refine congrArg (fderiv ℝ f (TH x)) ?_; funext j l; /-> j : Fin 8;  l : Fin 3  ⊢ ↑↑TL (Pi.single i (EuclideanSpace.single k 1)) j l = e8 i k j l -/ by_cases e : j = i <;> simp [TL, e8, ee, e, Pi.single_apply]
  have n (i j) : ‖x i - x j‖ = rr (TH x i - TH x j) := by simp [EuclideanSpace.norm_eq, rr, sq3, TH_v]
  have a (i) : ‖x i - !₂[0,0,-0.639]‖ = rr (TH x i - 0) := by simp [EuclideanSpace.norm_eq, rr, sq3, TH_v, NA]
  have b (i) : ‖x i - !₂[0,0,2.235]‖ = rr (TH x i - RB) := by simp only [EuclideanSpace.norm_eq, rr, sq3, Pi.sub_apply, TH_v]; congr 1; simp [NA, RB, Fin.sum_univ_three]; /-> ⊢ ((x i).ofLp 2 - 2.235) ^ 2 = ((x i).ofLp 2 + 0.639 - 2.874) ^ 2 -/ ring
  have c : nuclearRepulsion nuclei = 14/2.874 := by simp [nuclearRepulsion, nuclei, EuclideanSpace.norm_eq, Fin.sum_univ_three, Real.sqrt_sq_eq_abs]; /-> ⊢ 7 * 2 / |-0.639 - 2.235| = 14 / 2.874 -/ norm_num
  have s (F : Fin 8 → Fin 8 → ℝ) (h : ∀ i j, F i j = F j i) : ∑ i, ∑ j ∈ univ.erase i, F i j = 2 * ∑ i, ∑ j ∈ Iio i, F i j := by
    have : ∑ i, ∑ j ∈ Ioi i, F i j = ∑ i, ∑ j ∈ Iio i, F i j := (sum_comm' (by simp)).trans (sum_congr rfl fun i _ => sum_congr rfl fun j _ => h j i)
    rw [two_mul]; nth_rw 1 [← this]; rw [← sum_add_distrib]; refine sum_congr rfl fun i _ => ?_
    --> i : Fin 8;  x✝ : i ∈ univ  ⊢ ∑ j ∈ univ.erase i, F i j = ∑ j > i, F i j + ∑ j < i, F i j
    rw [← sum_union (disjoint_Ioi_Iio i)]; congr 1; ext j; /-> j : Fin 8  ⊢ j ∈ univ.erase i ↔ j ∈ Ioi i ∪ Iio i -/ simp [eq_comm]
  simp only [kinetic, D, states, Particles.restrict, molecule, c, en, en1, ← n, ← sum_mul]
  --> ⊢ ∑ x_1, ∑ x_2, DD (e8 x_1 x_2) f (TH x) ^ 2 / (2 * 1) + (coulomb nuclei x + 14 / 2.874) * f (TH x) ^ 2 = ∑ i, (1 / 2 * ∑ k, DD (e8 i k) f (TH x) ^ 2 + -7 * ((rr (TH x i - 0))⁻¹ * f (TH x) ^ 2) + -2 * ((rr (TH x i - RB))⁻¹ * f (TH x) ^ 2)) + 1 / 2 * ((∑ i, ∑ i_1 ∈ univ.erase i, ‖x i - x i_1‖⁻¹) * f (TH x) ^ 2) + 14 / 2.874 * f (TH x) ^ 2
  rw [s _ fun i j => by rw [norm_sub_rev]]
  --> ⊢ … = … + 1 / 2 * ((2 * ∑ i, ∑ j < i, ‖x i - x j‖⁻¹) * f (TH x) ^ 2) + 14 / 2.874 * f (TH x) ^ 2
  simp only [coulomb, nuclei, List.map, List.sum_cons, List.sum_nil, a, b, div_eq_mul_inv, sum_add_distrib, sum_sub_distrib, ← mul_sum, ← sum_mul, add_zero]; /-> ⊢ (∑ i, ∑ i_1, DD (e8 i i_1) f (TH x) ^ 2) * (2 * 1)⁻¹ + (1 * ∑ i, ∑ i_1 < i, ‖x i - x i_1‖⁻¹ - (7 * ∑ i, (rr (TH x i - 0))⁻¹ + 2 * ∑ i, (rr (TH x i - RB))⁻¹) + 14 * 2.874⁻¹) * f (TH x) ^ 2 = 1 * 2⁻¹ * ∑ i, ∑ k, DD (e8 i k) f (TH x) ^ 2 + -7 * ((∑ i, (rr (TH x i - 0))⁻¹) * f (TH x) ^ 2) + -2 * ((∑ i, (rr (TH x i - RB))⁻¹) * f (TH x) ^ 2) + 1 * 2⁻¹ * … + 14 * 2.874⁻¹ * f (TH x) ^ 2 -/ ring
theorem finish {L U : ℝ} (lo : ∀ f : C8 → ℝ, ContDiff ℝ (⊤:ℕ∞) f → HasCompactSupport f → Pa f → ∫ x, f x ^ 2 = 1 → L ≤ ∫ x, en f x)
    (up : ∃ f : C8 → ℝ, ContDiff ℝ (⊤:ℕ∞) f ∧ HasCompactSupport f ∧ Sy f ∧ ∫ x, en f x < U * ∫ x, f x ^ 2) : Claim L ∧ ¬Claim U := by
  have B : L ∈ lowerBounds (states.energy '' {ψ | states.IsState ψ}) := by
    rintro _ ⟨ψ, ⟨a, b, c, d⟩, rfl⟩
    --> ψ : (Fin 8 → Space) → ℝ;  a : ContDiff ℝ (↑⊤) ψ;  b : HasCompactSupport ψ;  c : states.Allowed ψ
    --> d : ∫ (x : Fin 8 → Space), ψ x ^ 2 = 1  ⊢ L ≤ states.energy ψ
    have s : ContDiff ℝ (⊤:ℕ∞) fun x => ψ (TH.symm x) := a.comp (TL.symm.contDiff.comp (contDiff_id.add contDiff_const))
    have := lo _ s (b.comp_homeomorph TH.symm) (fun i j p q x => c.1 i j p q (TH.symm x)) (by rw [← TH_i]; /-> ⊢ ∫ (x : Fin 8 → Space), ψ (TH.symm (TH x)) ^ 2 = 1 -/ simpa using d)
    --> this : L ≤ ∫ (x : C8), en (fun x => ψ (TH.symm x)) x
    rw [← TH_e (s.differentiable (by simp))] at this; /-> this : L ≤ states.energy fun x => ψ (TH.symm (TH x)) -/ simpa using this
  obtain ⟨f, a, b, c, d⟩ := up; have N := n1_cs a b
  --> f : C8 → ℝ;  a : ContDiff ℝ (↑⊤) f;  b : HasCompactSupport f;  c : Sy f
  --> d : ∫ (x : C8), en f x < U * ∫ (x : C8), f x ^ 2;  N : N1 f
  have p : 0 < ∫ x, f x ^ 2 := (integral_nonneg fun x => sq_nonneg (f x)).lt_of_ne' fun e => by
    --> e : ∫ (x : C8), f x ^ 2 = 0  ⊢ False
    have := ((a.continuous.pow 2).ae_eq_iff_eq volume continuous_zero).1 ((integral_eq_zero_iff_of_nonneg (fun x => sq_nonneg (f x)) N.d.sq.i).1 e)
    --> this : f ^ 2 = 0
    obtain rfl : f = fun _ => 0 := funext fun x => by simpa using congrFun this x
    --> a : ContDiff ℝ ↑⊤ fun x => 0;  b : HasCompactSupport fun x => 0;  c : Sy fun x => 0
    --> d : ∫ (x : C8), en (fun x => 0) x < U * ∫ (x : C8), (fun x => 0) x ^ 2;  N : N1 fun x => 0
    --> e : ∫ (x : C8), (fun x => 0) x ^ 2 = 0;  this : (fun x => 0) ^ 2 = 0
    simp [en, en1, DD] at d
  obtain ⟨k, hk⟩ : ∃ k : ℝ, k ^ 2 = (∫ x, f x ^ 2)⁻¹ := ⟨_, Real.sq_sqrt (inv_pos.2 p).le⟩
  have S := c.mul fun _ => k
  --> S : Sy fun x => k * f x
  have R (θ x) : f (TH (rotateAboutZ θ ∘ x)) = f (TH x) := by
    rw [← c.2.2 (rot (Real.cos θ) (Real.sin θ)) (fun x y => ⟨rfl, by simp [rot]; linear_combination (x 0 * y 0 + x 1 * y 1) * Real.sin_sq_add_cos_sq θ⟩) (TH x)]
    --> ⊢ f (TH (rotateAboutZ θ ∘ x)) = f (rot (Real.cos θ) (Real.sin θ) ∘ TH x)
    congr 1; funext i l; /-> i : Fin 8;  l : Fin 3  ⊢ TH (rotateAboutZ θ ∘ x) i l = (rot (Real.cos θ) (Real.sin θ) ∘ TH x) i l -/ fin_cases l <;> simp [TH_v, rot, rotateAboutZ, NA]
  have st : states.IsState fun x => k * f (TH x) := by
    refine ⟨contDiff_const.mul (a.comp (TL.contDiff.sub contDiff_const)), (b.comp_homeomorph TH).mul_left, ⟨fun i j p q x => S.1 i j p q (TH x), fun j p x => S.2.1 j p (TH x), fun θ x => by simp [R]; ring, fun x => ?_⟩, ?_⟩
    --> x : Fin 8 → Space
    --> ⊢ (fun x => k * f (TH x)) ((fun r => !₂[r.ofLp 0, -r.ofLp 1, r.ofLp 2]) ∘ x) = 1 * (fun x => k * f (TH x)) x
    · beta_reduce; rw [one_mul, ← c.2.2 (rf 1) (fun x y => by simp [rf]) (TH x)]; congr 2; funext i l; /-> i : Fin 8;  l : Fin 3  ⊢ TH ((fun r => !₂[r.ofLp 0, -r.ofLp 1, r.ofLp 2]) ∘ x) i l = (rf 1 ∘ TH x) i l -/ fin_cases l <;> simp [TH_v, rf, NA]
    --> ⊢ ∫ (x : Fin 8 → Space), (fun x => k * f (TH x)) x ^ 2 = 1
    · rw [TH_i fun x => (k * f x) ^ 2]; /-> ⊢ ∫ (x : C8), (k * f x) ^ 2 = 1 -/ simp only [mul_pow, integral_const_mul, hk, inv_mul_cancel₀ p.ne']
  refine ⟨le_csInf ⟨_, _, st, rfl⟩ B, not_le.2 ((csInf_le ⟨L, B⟩ ⟨_, st, rfl⟩).trans_lt ?_)⟩
  --> ⊢ (states.energy fun x => k * f (TH x)) < U
  have e (x) : en (fun x => k * f x) x = k ^ 2 * en f x := by simp only [en, en1, DD_c N.df, mul_pow, sum_add_distrib, ← mul_sum, ← sum_mul]; ring
  rw [TH_e (N.c k).df]; simp only [e, integral_const_mul, hk]; /-> ⊢ (∫ (x : C8), f x ^ 2)⁻¹ * ∫ (a : C8), en f a < U -/ rwa [inv_mul_lt_iff₀' p]
end

end SE
section SK
open MeasureTheory Finset Function
noncomputable section
def fr (n : ℕ) (w t : ℕ → ℝ) (r : ℝ) := ∑ l ∈ range n, w l * Real.exp (-t l * r ^ 2)
lemma grid (g : ℕ → ℝ) (r : ℝ) (N) : r ≤ g 0 ∨ g N ≤ r ∨ ∃ k < N, g k ≤ r ∧ r ≤ g (k+1) := by
  induction N with
  | zero => rcases le_total r (g 0) with h | h <;> simp [h]
  | succ n h => rcases h with h | h | ⟨k, a, b⟩
                · exact .inl h
                · exact .inr ((le_total _ r).imp id fun k => ⟨n, by omega, h, k⟩)
                · exact .inr (.inr ⟨k, by omega, b⟩)
lemma fr_m {n w t} (hw : ∀ l, 0 ≤ w l) (ht : ∀ l, 0 ≤ t l) {a b} (h : 0 ≤ a) (k : a ≤ b) : fr n w t b ≤ fr n w t a :=
  sum_le_sum fun l _ => by have := hw l; have := ht l; simp only [neg_mul]; /-> this✝ : 0 ≤ w l;  this : 0 ≤ t l  ⊢ w l * Real.exp (-(t l * b ^ 2)) ≤ w l * Real.exp (-(t l * a ^ 2)) -/ gcongr
lemma kmaj {n w t} (hw : ∀ l, 0 ≤ w l) (ht : ∀ l, 0 ≤ t l) (g : ℕ → ℝ) (gp : ∀ k, 0 < g k) (N) (h0 : g 0 ≤ 1e-6) (h1 : 0 < n ∧ t 0 = 0 ∧ 1 / g N ≤ w 0)
    (h : ∀ k < N, 1 / g k ≤ fr n w t (g k) + 1e-6 / g (k+1) ^ 2 ∧ 1 / g (k+1) ≤ fr n w t (g k) + 1e-6 / g (k+1) ^ 2 - fr n (fun l => w l * t l) t (g k) * (g (k+1) + g k) * (g (k+1) - g k)) {r : ℝ} (hr : 0 ≤ r) : r⁻¹ ≤ fr n w t r + 1e-6 * (r^2)⁻¹ := by
  have nn (l) (_ : l ∈ range n) := mul_nonneg (hw l) (Real.exp_pos (-t l * r^2)).le
  --> nn : ∀ l ∈ range n, 0 ≤ w l * Real.exp (-t l * r ^ 2)
  have f0 : 0 ≤ fr n w t r := sum_nonneg nn
  rcases hr.eq_or_lt with rfl | hr
  --> hr : 0 ≤ 0;  nn : ∀ l ∈ range n, 0 ≤ w l * Real.exp (-t l * 0 ^ 2);  f0 : 0 ≤ fr n w t 0
  --> ⊢ 0⁻¹ ≤ fr n w t 0 + 1e-6 * (0 ^ 2)⁻¹
  · simpa using f0
  --> hr : 0 < r
  rcases grid g r N with a | a | ⟨k, c, a, b⟩
  --> a : r ≤ g 0
  · have : r⁻¹ ≤ 1e-6 * (r^2)⁻¹ := by field_simp; /-> ⊢ r ≤ 1e-6 -/ linarith
    linarith
  --> a : g N ≤ r
  · have s : _ ≤ fr n w t r := single_le_sum nn (mem_range.2 h1.1)
    --> s : w 0 * Real.exp (-t 0 * r ^ 2) ≤ fr n w t r
    simp [h1.2.1] at s; rw [one_div] at h1; /-> h1 : 0 < n ∧ t 0 = 0 ∧ (g N)⁻¹ ≤ w 0;  s : w 0 ≤ fr n w t r -/ linarith [inv_anti₀ (gp N) a, h1.2.2, inv_nonneg.2 (sq_nonneg r)]
  --> k : ℕ;  c : k < N;  a : g k ≤ r;  b : r ≤ g (k + 1)
  obtain ⟨p, q⟩ := h k c; have u := gp k
  --> p : 1 / g k ≤ fr n w t (g k) + 1e-6 / g (k + 1) ^ 2
  --> q : 1 / g (k + 1) ≤ fr n w t (g k) + 1e-6 / g (k + 1) ^ 2 - fr n (fun l => w l * t l) t (g k) * (g (k + 1) + g k) * (g (k + 1) - g k)
  --> u : 0 < g k
  generalize g k = A at *; generalize g (k+1) = B at *
  --> A : ℝ;  a : A ≤ r;  u : 0 < A;  B : ℝ;  b : r ≤ B;  p : 1 / A ≤ fr n w t A + 1e-6 / B ^ 2
  --> q : 1 / B ≤ fr n w t A + 1e-6 / B ^ 2 - fr n (fun l => w l * t l) t A * (B + A) * (B - A)
  have D : 0 ≤ fr n (fun l => w l * t l) t A := sum_nonneg fun l _ => mul_nonneg (mul_nonneg (hw l) (ht l)) (Real.exp_pos _).le
  have T : fr n w t A - fr n (fun l => w l * t l) t A * (r^2 - A^2) ≤ fr n w t r := by
    simp only [fr, sum_mul, ← sum_sub_distrib]; refine sum_le_sum fun l _ => ?_
    --> l : ℕ;  x✝ : l ∈ range n
    --> ⊢ w l * Real.exp (-t l * A ^ 2) - w l * t l * Real.exp (-t l * A ^ 2) * (r ^ 2 - A ^ 2) ≤ w l * Real.exp (-t l * r ^ 2)
    rw [show -t l * r^2 = -t l * A^2 + -t l * (r^2-A^2) by ring, Real.exp_add]
    --> ⊢ … ≤ w l * (Real.exp (-t l * A ^ 2) * Real.exp (-t l * (r ^ 2 - A ^ 2)))
    linarith [mul_le_mul_of_nonneg_left (Real.add_one_le_exp (-t l * (r^2-A^2))) (mul_nonneg (hw l) (Real.exp_pos (-t l * A^2)).le)]
  generalize fr n (fun l => w l * t l) t A = d at *
  --> d : ℝ;  q : 1 / B ≤ fr n w t A + 1e-6 / B ^ 2 - d * (B + A) * (B - A);  D : 0 ≤ d
  --> T : fr n w t A - d * (r ^ 2 - A ^ 2) ≤ fr n w t r
  have v : 0 < B := by linarith
  have C := ((convexOn_zpow (𝕜 := ℝ) (-1)).add ((convexOn_id (convex_Ioi 0)).smul (show 0 ≤ d * (B+A) by positivity))).le_max_of_mem_Icc u v ⟨a, b⟩
  --> C : ((fun x => x ^ (-1)) + fun x => (d * (B + A)) • id x) r ≤ max (((fun x => x ^ (-1)) + fun x => (d * (B + A)) • id x) A) (((fun x => x ^ (-1)) + fun x => (d * (B + A)) • id x) B)
  have : (B^2)⁻¹ ≤ (r^2)⁻¹ := by gcongr
  simp at C; simp only [div_eq_mul_inv] at p q
  --> C : r⁻¹ + d * (B + A) * r ≤ A⁻¹ + d * (B + A) * A ∨ r⁻¹ + d * (B + A) * r ≤ B⁻¹ + d * (B + A) * B
  --> p : 1 * A⁻¹ ≤ fr n w t A + 1e-6 * (B ^ 2)⁻¹
  --> q : 1 * B⁻¹ ≤ fr n w t A + 1e-6 * (B ^ 2)⁻¹ - d * (B + A) * (B - A)
  rcases C with C | C <;> linarith [mul_nonneg D (mul_nonneg (sub_nonneg.2 a) (sub_nonneg.2 b))]
lemma kmin {n w t} (hw : ∀ l, 0 ≤ w l) (ht : ∀ l, 0 ≤ t l) (g : ℕ → ℝ) (gp : ∀ k, 0 < g k) (N) (h0 : g 0 * fr n w t 0 ≤ 1) (h1 : ∀ l < n, 1 ≤ 2 * t l * g N ^ 2)
    (h : ∀ k < N+1, ∀ j < 2, ∑ l ∈ range n, g k * w l * Real.exp (-t l * g k ^ 2 + (g (k+j) / g k - 1) * (1 - 2 * t l * g k ^ 2)) ≤ 1) {r : ℝ} (hr : 0 < r) : fr n w t r ≤ r⁻¹ := by
  rw [← one_div, le_div_iff₀' hr]
  --> ⊢ r * fr n w t r ≤ 1
  let F (a r : ℝ) := ∑ l ∈ range n, a * w l * Real.exp (-t l * a ^ 2 + (r / a - 1) * (1 - 2 * t l * a ^ 2))
  have T {a} (p : 0 < a) : r * fr n w t r ≤ F a r := by
    rw [fr, mul_sum]; refine sum_le_sum fun l _ => ?_
    --> l : ℕ;  x✝ : l ∈ range n
    --> ⊢ r * (w l * Real.exp (-t l * r ^ 2)) ≤ a * w l * Real.exp (-t l * a ^ 2 + (r / a - 1) * (1 - 2 * t l * a ^ 2))
    have := hw l
    --> this : 0 ≤ w l
    calc _ = a * w l * ((r/a-1+1) * Real.exp (-t l * r^2)) := by field_simp; /-> ⊢ r * w l = w l * (r - a + a) -/ ring
      _ ≤ a * w l * (Real.exp (r/a-1) * Real.exp (-t l * r^2 + t l * (r-a)^2)) := by
        gcongr; /-> ⊢ r / a - 1 + 1 ≤ Real.exp (r / a - 1) -/ exacts [Real.add_one_le_exp _, le_add_of_nonneg_right (mul_nonneg (ht l) (sq_nonneg _))]
      _ = _ := by rw [← Real.exp_add]; congr 2; field_simp; /-> ⊢ r - a + a * t l * (-r ^ 2 + (r - a) ^ 2) = -(a ^ 3 * t l) + (r - a) * (1 - a ^ 2 * t l * 2) -/ ring
  rcases grid g r N with a | a | ⟨k, c, a, b⟩
  --> a : r ≤ g 0
  · exact (mul_le_mul a (fr_m hw ht le_rfl hr.le) (sum_nonneg fun l _ => mul_nonneg (hw l) (Real.exp_pos _).le) (gp 0).le).trans h0
  --> a : g N ≤ r
  · refine (T (gp N)).trans (le_trans (sum_le_sum fun l m => mul_le_mul_of_nonneg_left (Real.exp_le_exp.2 ?_) (mul_nonneg (gp N).le (hw l))) (h N (by omega) 0 two_pos))
    --> l : ℕ;  m : l ∈ range n
    --> ⊢ -t l * g N ^ 2 + (r / g N - 1) * (1 - 2 * t l * g N ^ 2) ≤ -t l * g N ^ 2 + (g (N + 0) / g N - 1) * (1 - 2 * t l * g N ^ 2)
    rw [add_zero]; /-> ⊢ … ≤ -t l * g N ^ 2 + (g N / g N - 1) * (1 - 2 * t l * g N ^ 2) -/ nlinarith [h1 l (mem_range.1 m), div_le_div_of_nonneg_right a (gp N).le]
  --> k : ℕ;  c : k < N;  a : g k ≤ r;  b : r ≤ g (k + 1)
  have C : ConvexOn ℝ Set.univ (F (g k)) := ⟨convex_univ, fun x _ y _ u v p q e => by
    --> x : ℝ;  x✝¹ : x ∈ Set.univ;  y : ℝ;  x✝ : y ∈ Set.univ;  u v : ℝ;  p : 0 ≤ u;  q : 0 ≤ v
    --> e : u + v = 1  ⊢ F (g k) (u • x + v • y) ≤ u • F (g k) x + v • F (g k) y
    simp only [F, smul_eq_mul, mul_sum, ← sum_add_distrib]; refine sum_le_sum fun l _ => ?_
    --> l : ℕ;  x✝ : l ∈ range n
    --> ⊢ g k * w l * Real.exp (-t l * g k ^ 2 + ((u * x + v * y) / g k - 1) * (1 - 2 * t l * g k ^ 2)) ≤ u * (g k * w l * Real.exp (-t l * g k ^ 2 + (x / g k - 1) * (1 - 2 * t l * g k ^ 2))) + v * (g k * w l * Real.exp (-t l * g k ^ 2 + (y / g k - 1) * (1 - 2 * t l * g k ^ 2)))
    rw [mul_left_comm u, mul_left_comm v, ← mul_add]; refine mul_le_mul_of_nonneg_left (le_trans (le_of_eq ?_) (convexOn_exp.2 trivial trivial p q e)) (mul_nonneg (gp k).le (hw l))
    --> ⊢ … = Real.exp (u • … + v • …)
    congr 1; simp only [smul_eq_mul, eq_sub_of_add_eq e]; /-> ⊢ -t l * g k ^ 2 + (((1 - v) * x + v * y) / g k - 1) * (1 - 2 * t l * g k ^ 2) = (1 - v) * … + v * … -/ ring⟩
  exact (T (gp k)).trans ((C.le_max_of_mem_Icc trivial trivial ⟨a, b⟩).trans (max_le (h k (by omega) 0 two_pos) (h k (by omega) 1 one_lt_two)))
lemma krho {n w t} (hw : ∀ l < n, t l = 0 ∨ w l ≤ 0) (ht : ∀ l, 0 ≤ t l) (g : ℕ → ℝ) (gp : ∀ k, 0 < g k) (N) (h0 : g 0 ≤ fr n w t 0) (h1 : 1 / fr n w t (g N) ≤ 0.00008)
    (h : ∀ k < N, 1 / fr n w t (g k) ≤ 1 / g (k+1) + 0.00008) {r : ℝ} (hr : 0 ≤ r) : g 0 ≤ fr n w t r ∧ (r ≠ 0 → (fr n w t r)⁻¹ ≤ r⁻¹ + 0.00008) := by
  have m {a b} (p : 0 ≤ a) (q : a ≤ b) : fr n w t a ≤ fr n w t b := sum_le_sum fun l k => by
    --> a b : ℝ;  p : 0 ≤ a;  q : a ≤ b;  l : ℕ;  k : l ∈ range n
    --> ⊢ w l * Real.exp (-t l * a ^ 2) ≤ w l * Real.exp (-t l * b ^ 2)
    rcases hw l (mem_range.1 k) with e | e
    --> e : t l = 0
    · simp [e]
    --> e : w l ≤ 0
    · refine mul_le_mul_of_nonpos_left ?_ e; have := ht l; simp only [neg_mul]; /-> this : 0 ≤ t l  ⊢ Real.exp (-(t l * b ^ 2)) ≤ Real.exp (-(t l * a ^ 2)) -/ gcongr
  have z {a} (p : 0 ≤ a) := h0.trans (m le_rfl p)
  --> z : ∀ {a : ℝ}, 0 ≤ a → g 0 ≤ fr n w t a
  have y (k) (a : g k ≤ r) := inv_anti₀ ((gp 0).trans_le (z (gp k).le)) (m (gp k).le a)
  --> y : ∀ (k : ℕ), g k ≤ r → (fr n w t r)⁻¹ ≤ (fr n w t (g k))⁻¹
  refine ⟨z hr, fun e => ?_⟩; have p := hr.lt_of_ne' e; simp only [one_div] at h h1
  --> e : r ≠ 0;  p : 0 < r;  h : ∀ k < N, (fr n w t (g k))⁻¹ ≤ (g (k + 1))⁻¹ + 8e-5
  --> h1 : (fr n w t (g N))⁻¹ ≤ 8e-5  ⊢ (fr n w t r)⁻¹ ≤ r⁻¹ + 8e-5
  rcases grid g r N with a | a | ⟨k, c, a, b⟩
  --> a : r ≤ g 0
  · linarith [inv_anti₀ p (a.trans (z hr))]
  --> a : g N ≤ r
  · linarith [y N a, inv_pos.2 p]
  --> k : ℕ;  c : k < N;  a : g k ≤ r;  b : r ≤ g (k + 1)
  · linarith [y k a, h k c, inv_anti₀ p b]
end

end SK
section SU
open MeasureTheory Finset Function
noncomputable section
def bd (V f g : C8 → ℝ) (x : C8) := 0.500014 * ∑ i, ∑ k, DD (e8 i k) f x * DD (e8 i k) g x + V x * (f x * g x)
lemma cutoff {V f : C8 → ℝ} (hV : Bd V) (N : N1 f) (sm : ContDiff ℝ (⊤:ℕ∞) f) (S : Sy f) (h : ∫ x, bd V f f x < 0) : ∃ f : C8 → ℝ, ContDiff ℝ (⊤:ℕ∞) f ∧ HasCompactSupport f ∧ Sy f ∧ ∫ x, bd V f f x < 0 := by
  obtain ⟨c, hc⟩ : ∃ c : C8 → ℝ, c = fun x => Real.smoothTransition (1 - ∑ i, sq3 (x i)) := ⟨_, rfl⟩
  have s : ContDiff ℝ (⊤:ℕ∞) c := hc ▸ Real.smoothTransition.contDiff.comp (by unfold sq3; /-> ⊢ ContDiff ℝ ↑⊤ fun x => 1 - ∑ i, ∑ k, x i k ^ 2 -/ fun_prop)
  have k : HasCompactSupport c := .intro (isCompact_closedBall 0 1) fun x m => by
    --> x : C8;  m : x ∉ Metric.closedBall 0 1  ⊢ c x = 0
    rw [hc]; apply Real.smoothTransition.zero_of_nonpos; contrapose! m
    --> m : 0 < 1 - ∑ i, sq3 (x i)  ⊢ x ∈ Metric.closedBall 0 1
    simp only [mem_closedBall_zero_iff, pi_norm_le_iff_of_nonneg zero_le_one]; intro i l
    --> i : Fin 8;  l : Fin 3  ⊢ ‖x i l‖ ≤ 1
    exact (sq_le_one_iff_abs_le_one _).1 (by linarith [le_sq3 (x i) l, single_le_sum (fun i _ => sq3_nn (x i)) (mem_univ i)])
  have C := n1_cs s k
  --> C : N1 c
  have sm' (t : ℝ) : ContDiff ℝ (⊤:ℕ∞) fun x => c (t • x) * f x := by fun_prop
  have D (t : ℝ) (v x) : DD v (fun x => c (t • x) * f x) x = t * DD v c (t • x) * f x + c (t • x) * DD v f x := DD_of ((sm' t).differentiable (by simp)) (by
    --> t : ℝ;  v x : C8
    --> ⊢ HasDerivAt (fun t_1 => c (t • (x + t_1 • v)) * f (x + t_1 • v)) (t * DD v c (t • x) * f x + c (t • x) * DD v f x) 0
    simp only [smul_add, smul_comm t _ v]; refine ((DD_line C.df (t • v) (t • x)).mul (DD_line N.df v x)).congr_deriv ?_; /-> ⊢ DD (t • v) c (t • x) * f (x + 0 • v) + c (t • x + 0 • t • v) * DD v f x = t * DD v c (t • x) * f x + c (t • x) * DD v f x -/ simp [DD])
  let P (F : ℝ → C8 → ℝ) := ∃ a : ℝ → ℝ, Continuous a ∧ ∀ t, HI (F t) (a t)
  have Q {a b u : C8 → ℝ} (p : Continuous a ∧ Bd a) (q : Continuous b ∧ Bd b) (r : Dec u) : P fun t x => a (t • x) * b (t • x) * u x := by
    have B := p.2.mul q.2; obtain ⟨m, hm⟩ := B.b; have := p.1; have := q.1
    --> B : Bd fun x => a x * b x;  m : ℝ;  hm : ∀ (x : C8), |a x * b x| ≤ m;  this✝ : Continuous a
    --> this : Continuous b
    have I (t : ℝ) := (B.comp (measurable_const_smul t)).int r.i
    --> I : ∀ (t : ℝ), Integrable (fun x => a (t • x) * b (t • x) * u x) volume
    exact ⟨_, continuous_of_dominated (fun t => (I t).1) (fun t => .of_forall fun x => by rw [norm_mul]; exact mul_le_mul_of_nonneg_right (hm _) (norm_nonneg _)) (r.i.norm.const_mul m) (.of_forall fun x => by fun_prop), fun t => ⟨I t, rfl⟩⟩
  have c0 := And.intro s.continuous C.d.b
  --> c0 : Continuous c ∧ Bd c
  have c1 (v) : Continuous (DD v c) ∧ Bd (DD v c) := ⟨(s.continuous_fderiv (by simp)).clm_apply continuous_const, (C.dd v).b⟩
  choose a1 p1 q1 using fun v => Q (c1 v) (c1 v) N.d.sq
  --> a1 : C8 → ℝ → ℝ;  p1 : ∀ (v : C8), Continuous (a1 v)
  --> q1 : ∀ (v : C8) (t : ℝ), HI ((fun t x => DD v c (t • x) * DD v c (t • x) * f x ^ 2) t) (a1 v t)
  choose a2 p2 q2 using fun v => Q (c1 v) c0 (N.d.mul (N.dd v))
  --> a2 : C8 → ℝ → ℝ;  p2 : ∀ (v : C8), Continuous (a2 v)
  --> q2 : ∀ (v : C8) (t : ℝ), HI ((fun t x => DD v c (t • x) * c (t • x) * (f x * DD v f x)) t) (a2 v t)
  choose a3 p3 q3 using fun v => Q c0 c0 (N.dd v).sq
  --> a3 : C8 → ℝ → ℝ;  p3 : ∀ (v : C8), Continuous (a3 v)
  --> q3 : ∀ (v : C8) (t : ℝ), HI ((fun t x => c (t • x) * c (t • x) * DD v f x ^ 2) t) (a3 v t)
  obtain ⟨a4, p4, q4⟩ := Q c0 c0 (hV.dec N.d.sq)
  --> a4 : ℝ → ℝ;  p4 : Continuous a4
  --> q4 : ∀ (t : ℝ), HI ((fun t x => c (t • x) * c (t • x) * (V x * f x ^ 2)) t) (a4 t)
  have : Continuous fun t : ℝ => ∫ x, bd V (fun x => c (t • x) * f x) (fun x => c (t • x) * f x) x := by
    have (t : ℝ) := ((((HI.sum univ fun i _ => HI.sum univ fun k _ => (((q1 (e8 i k) t).c (t^2)).add ((q2 (e8 i k) t).c (2*t))).add (q3 (e8 i k) t)).c 0.500014).add (q4 t)).cg (g := bd V (fun x => c (t • x) * f x) (fun x => c (t • x) * f x)) (fun x =>
      congrArg₂ (0.500014 * · + ·) (sum_congr rfl fun _ _ => sum_congr rfl fun _ _ => by rw [D]; ring) (by ring)) rfl).e
    --> this : ∀ (t : ℝ), ∫ (x : C8), bd V (fun x => c (t • x) * f x) (fun x => c (t • x) * f x) x = 0.500014 * ∑ i, ∑ i_1, (t ^ 2 * a1 (e8 i i_1) t + 2 * t * a2 (e8 i i_1) t + a3 (e8 i i_1) t) + a4 t
    simp only [this]; /-> ⊢ Continuous fun t => 0.500014 * ∑ i, ∑ i_1, (t ^ 2 * a1 (e8 i i_1) t + 2 * t * a2 (e8 i i_1) t + a3 (e8 i i_1) t) + a4 t -/ fun_prop
  obtain ⟨t, t0, ht⟩ := ((this.tendsto 0).eventually_lt_const (u := 0) (by simpa [hc, sq3] using h)).exists_gt
  --> t : ℝ;  t0 : 0 < t;  ht : ∫ (x : C8), bd V (fun x => c (t • x) * f x) (fun x => c (t • x) * f x) x < 0
  refine ⟨_, sm' t, (k.comp_smul t0.ne').mul_right, ?_, ht⟩
  --> ⊢ Sy fun x => c (t • x) * f x
  have z (x : C8) : ∑ i, sq3 ((t • x) i) = t^2 * ∑ i, sq3 (x i) := by simp [sq3, mul_pow, mul_sum]
  simpa only [hc, z] using S.mul fun r => Real.smoothTransition (1 - t^2 * r)
def VV (v U : X → ℝ) (x : C8) := ∑ i, (v (x i) + ∑ j ∈ univ.erase i, 1/2 * U (x i - x j))
lemma VV_b {v U} (a : Bd v) (b : Bd U) : Bd (VV v U) := Bd.sum _ fun i => (a.comp (by fun_prop)).add (Bd.sum _ fun j => (Bd.const _).mul (b.comp (by fun_prop)))
lemma en_le {v U f} (hv : Bd v) (hU : Maj U) (E : ℝ) (h : ∀ x, rr (x - 0) ≠ 0 → rr (x - RB) ≠ 0 → -7 * (rr (x - 0))⁻¹ - 2 * (rr (x - RB))⁻¹ + (14/2.874 - E)/8 ≤ v x) (N : N1 f) :
    (∫ x, en f x) - E * ∫ x, f x ^ 2 ≤ ∫ x, bd (VV v U) f f x := by
  have T (i) := HI.sum univ fun k _ => (N.dd (e8 i k)).sq.hi
  --> T : ∀ (i : Fin 8), HI (fun x => ∑ i_1, DD (e8 i i_1) f x ^ 2) (∑ i_1, ∫ (x : C8), DD (e8 i i_1) f x ^ 2)
  have W (i j) := ((hU.1.comp (p := fun x : C8 => x i - x j) (by fun_prop)).dec N.d.sq).hi
  --> W : ∀ (i j : Fin 8), HI (fun x => U (x i - x j) * f x ^ 2) (∫ (x : C8), U (x i - x j) * f x ^ 2)
  have A (i) := ((hv.comp (measurable_pi_apply i)).dec N.d.sq).hi
  --> A : ∀ (i : Fin 8), HI (fun x => v (x i) * f x ^ 2) (∫ (x : C8), v (x i) * f x ^ 2)
  have a (i) (_ : i ∈ univ) := ((en1_i hU N i).add (N.d.sq.hi.c ((14/2.874 - E)/8))).ale (((T i).c (1/2)).add (A i)) (by
    --> i : Fin 8;  x✝ : i ∈ univ
    --> ⊢ ∀ᵐ (x : C8), en1 i f x + (14 / 2.874 - E) / 8 * f x ^ 2 ≤ 1 / 2 * ∑ i_1, DD (e8 i i_1) f x ^ 2 + v (x i) * f x ^ 2
    filter_upwards [ae_l ⟨⟨fun x => x i 0, fun _ _ => rfl⟩, fun _ _ => rfl⟩ 0 (e8 i 0) (by simp [e8, ee])] with x e
    --> x : C8;  e : { toFun := fun x => x i 0, map_add' := ⋯, map_smul' := ⋯ } x ≠ 0
    have := h (x i) (rr_ne (k := 0) (by simpa using e)) (rr_ne (k := 0) (by simpa [RB] using e))
    --> this : -7 * (rr (x i - 0))⁻¹ - 2 * (rr (x i - RB))⁻¹ + (14 / 2.874 - E) / 8 ≤ v (x i)
    unfold en1; /-> ⊢ 1 / 2 * ∑ k, DD (e8 i k) f x ^ 2 + -7 * ((rr (x i - 0))⁻¹ * f x ^ 2) + -2 * ((rr (x i - RB))⁻¹ * f x ^ 2) + (14 / 2.874 - E) / 8 * f x ^ 2 ≤ … -/ linarith [mul_le_mul_of_nonneg_right this (sq_nonneg (f x))])
  --> a : ∀ i ∈ univ, (∫ (x : C8), en1 i f x) + (14 / 2.874 - E) / 8 * ∫ (x : C8), f x ^ 2 ≤ (1 / 2 * ∑ i_1, ∫ (x : C8), DD (e8 i i_1) f x ^ 2) + ∫ (x : C8), v (x i) * f x ^ 2
  have a := sum_le_sum a
  --> a : ∑ i, ((∫ (x : C8), en1 i f x) + …) ≤ ∑ i, (… + ∫ (x : C8), v (x i) * f x ^ 2)
  have b := sum_le_sum (s := univ) fun i _ => sum_le_sum (s := univ.erase i) fun j m => (en2_i hU N (ne_of_mem_erase m)).2
  --> b : ∑ i, ∑ i_1 ∈ univ.erase i, ∫ (x : C8), (rr (x i - x i_1))⁻¹ * f x ^ 2 ≤ ∑ i, ∑ i_1 ∈ univ.erase i, ((∫ (x : C8), U (x i - x i_1) * f x ^ 2) + 4e-6 * ∑ k, ∫ (x : C8), DD (e8 i k) f x ^ 2)
  rw [en_e hU N, ((HI.sum univ fun i _ => (((T i).c 0.500014).add (A i)).add ((HI.sum (univ.erase i) fun j _ => W i j).c (1/2))).cg (g := bd (VV v U) f f) (fun x => by simp only [bd, VV, pow_two, sum_add_distrib, ← mul_sum, ← sum_mul]; ring) rfl).e]
  --> ⊢ (((∑ i, ∫ (x : C8), en1 i f x) + 1 / 2 * ∑ i, ∑ j ∈ univ.erase i, ∫ (x : C8), (rr (x i - x j))⁻¹ * f x ^ 2) + 14 / 2.874 * ∫ (x : C8), f x ^ 2) - E * ∫ (x : C8), f x ^ 2 ≤ ∑ i, (((0.500014 * ∑ i_1, ∫ (x : C8), DD (e8 i i_1) f x ^ 2) + ∫ (x : C8), v (x i) * f x ^ 2) + 1 / 2 * ∑ i_1 ∈ univ.erase i, ∫ (x : C8), U (x i - x i_1) * f x ^ 2)
  simp only [sum_add_distrib, c7] at a b ⊢; simp only [sum_const, card_univ, Fintype.card_fin, nsmul_eq_mul] at a; simp only [← mul_sum] at a b ⊢; push_cast at a; /-> a : (∑ x, ∫ (x_1 : C8), en1 x f x_1) + 8 * ((14 / 2.874 - E) / 8 * ∫ (x : C8), f x ^ 2) ≤ (1 / 2 * ∑ i, …) + ∑ x, ∫ (x_1 : C8), v (x_1 x) * f x_1 ^ 2;  b : … ≤ (∑ x, ∑ x_1 ∈ univ.erase x, ∫ (x_2 : C8), U (x_2 x - x_2 x_1) * f x_2 ^ 2) + 7 * (4e-6 * ∑ i, …)  ⊢ … ≤ ((0.500014 * ∑ i, …) + ∑ x, ∫ (x_1 : C8), v (x_1 x) * f x_1 ^ 2) + 1 / 2 * ∑ i, … -/ linarith
lemma pd_d (u : Fin 8 → DS X) : Dec fun x : C8 => ∏ k, (u k).1 (x k) := by
  refine ⟨?_, Integrable.fintype_prod fun k => (dsd (u k)).i⟩
  --> ⊢ Bd fun x => ∏ k, ↑(u k) (x k)
  simp only [Fin.prod_univ_eight]; repeat' apply Bd.mul
  --> ⊢ Bd fun x => ↑(u 0) (x 0)
  all_goals exact (dsd _).b.comp (measurable_pi_apply _)
lemma pd_i (u v : Fin 8 → DS X) : HI (fun x : C8 => (∏ k, (u k).1 (x k)) * ∏ k, (v k).1 (x k)) (∏ k, ip (u k) (v k)) :=
  ⟨((pd_d u).mul (pd_d v)).i, by simp only [← prod_mul_distrib]; /-> ⊢ ∫ (x : C8), ∏ x_1, ↑(u x_1) (x x_1) * ↑(v x_1) (x x_1) = ∏ k, (ip (u k)) (v k) -/ exact integral_fintype_prod_volume_eq_prod fun k x => (u k).1 x * (v k).1 x⟩
lemma pr1 (i : Fin 8) (f : Fin 8 → ℝ) : ∏ k, f k = f i * ∏ k ∈ univ.erase i, f k := (mul_prod_erase _ _ (mem_univ i)).symm
lemma pru (i : Fin 8) (f g : Fin 8 → ℝ) (a) (e : f i = a) (h : ∀ k, k ≠ i → f k = g k) : ∏ k, f k = a * ∏ k ∈ univ.erase i, g k := by rw [pr1 i, e, prod_congr rfl fun k m => h k (ne_of_mem_erase m)]
lemma pdu (u : Fin 8 → DS X) (i a) (x : C8) : ∏ k, (update u i a k).1 (x k) = a.1 (x i) * ∏ k ∈ univ.erase i, (u k).1 (x k) := pru i _ _ _ (by simp) (by simp +contextual)
lemma pd_1 (u v : Fin 8 → DS X) (i) (a b : DS X) : HI (fun x : C8 => (a.1 (x i) * ∏ k ∈ univ.erase i, (u k).1 (x k)) * (b.1 (x i) * ∏ k ∈ univ.erase i, (v k).1 (x k))) (ip a b * ∏ k ∈ univ.erase i, ip (u k) (v k)) :=
  (pd_i (update u i a) (update v i b)).cg (fun x => by rw [pdu, pdu]) (pru i _ _ _ (by simp) (by simp +contextual))
lemma pd_2 {U} (hU : Bd U) (u : Fin 8 → DS X) {i j} (m : j ∈ univ.erase i) : HI (fun x : C8 => U (x i - x j) * ∏ k, (u k).1 (x k)) (JJ U (u i) (u j) * ∏ k ∈ (univ.erase i).erase j, ∫ x, (u k).1 x) := by
  have n := ne_of_mem_erase m
  --> n : j ≠ i
  obtain ⟨w, wi, _, w1⟩ := exw
  --> w : X → ℝ;  wi : Integrable w volume;  left✝ : ∀ (x : X), 0 ≤ w x;  w1 : ∫ (x : X), w x = 1
  let v (k) := if k = i ∨ k = j then w else (u k).1
  have p2 (f : Fin 8 → ℝ) : ∏ k, f k = f i * f j * ∏ k ∈ (univ.erase i).erase j, f k := by rw [pr1 i, ← mul_prod_erase _ _ m, mul_assoc]
  have A := ((hU.comp (p := fun x : C8 => x i - x j) (by fun_prop)).dec (pd_d u)).hi
  --> A : HI (fun x => U (x i - x j) * ∏ k, ↑(u k) (x k)) (∫ (x : C8), U (x i - x j) * ∏ k, ↑(u k) (x k))
  have B : HI (fun x : C8 => w (x i) * w (x j) * ∏ k ∈ (univ.erase i).erase j, (u k).1 (x k)) (∏ k ∈ (univ.erase i).erase j, ∫ x, (u k).1 x) := by
    have e : v i = w ∧ v j = w := by simp [v]
    have e' (k) (h : k ∈ (univ.erase i).erase j) : v k = u k := by simp at h; /-> h : ¬k = j ∧ ¬k = i -/ simp [v, h]
    refine (HI.mk (Integrable.fintype_prod (f := v) fun k => by simp only [v]; split_ifs; exacts [wi, (dsd _).i]) (integral_fintype_prod_volume_eq_prod _)).cg (fun x => ?_) ?_ <;> rw [p2] <;> simp +contextual only [e, e', w1, one_mul]
  have e (x : C8) (y z) : ∏ k ∈ (univ.erase i).erase j, (u k).1 (update (update x i y) j z k) = ∏ k ∈ (univ.erase i).erase j, (u k).1 (x k) := prod_congr rfl fun k h => by simp at h; /-> x : C8;  y z : X;  k : Fin 8;  h : ¬k = j ∧ ¬k = i  ⊢ ↑(u k) (update (update x i y) j z k) = ↑(u k) (x k) -/ simp [h]
  have J : JJ U (u i) (u j) = ∫ y, ∫ z, U (y - z) * ((u i).1 y * (u j).1 z) := integral_prod _ ((hU.comp (p := fun y : X × X => y.1 - y.2) (by fun_prop)).int ((dsd _).i.mul_prod (dsd _).i))
  refine ⟨A.i, le_antisymm (sl2 n.symm A (B.c _) fun x => ?_) (sl2 n.symm (B.c _) A fun x => ?_)⟩ <;>
    simp only [p2, e, update_self, update_of_ne n.symm, ← mul_assoc (U _), integral_mul_const, integral_const_mul, w1, J, one_mul, le_refl]
def Pd (u : Fin 8 → NS) (x : C8) := ∏ k, (u k).1.1 (x k)
lemma Pd_f (u) : Differentiable ℝ (Pd u) := by
  have h (k : Fin 8) : Differentiable ℝ fun x : C8 => (u k).1.1 (x k) := (nsn (u k)).df.comp (differentiable_apply k)
  unfold Pd; simp only [Fin.prod_univ_eight]; /-> ⊢ Differentiable ℝ fun x => ↑↑(u 0) (x 0) * ↑↑(u 1) (x 1) * ↑↑(u 2) (x 2) * ↑↑(u 3) (x 3) * ↑↑(u 4) (x 4) * ↑↑(u 5) (x 5) * ↑↑(u 6) (x 6) * ↑↑(u 7) (x 7) -/ exact (((((((h 0).mul (h 1)).mul (h 2)).mul (h 3)).mul (h 4)).mul (h 5)).mul (h 6)).mul (h 7)
lemma Pd_D (u v x) : DD v (Pd u) x = ∑ i, DD (v i) (u i).1.1 (x i) * ∏ k ∈ univ.erase i, (u k).1.1 (x k) :=
  DD_of (Pd_f u) ((HasDerivAt.fun_finset_prod (u := univ) fun i _ => DD_line (nsn (u i)).df (v i) (x i)).congr_deriv (by simp [mul_comm]))
lemma Pd_n (u) : N1 (Pd u) := ⟨Pd_f u, pd_d fun k => (u k).1, fun v => by
  --> ⊢ Dec (DD v (Pd u))
  rw [funext (Pd_D u v)]; refine Dec.sum _ fun i => ?_
  --> i : Fin 8  ⊢ Dec fun x => DD (v i) (↑↑(u i)) (x i) * ∏ k ∈ univ.erase i, ↑↑(u k) (x k)
  have := pd_d (update (fun k => (u k).1) i ⟨_, (nsn (u i)).dd (v i)⟩); simp only [pdu] at this; /-> this : Dec fun x => DD (v i) (↑↑(u i)) (x i) * ∏ k ∈ univ.erase i, ↑↑(u k) (x k) -/ exact this⟩
def hh {v : X → ℝ} (hv : Bd v) (p q : NS) := 0.500014 * ∑ k, ip (Dk k p) (Dk k q) + ip (Mu hv p.1) q.1
def WW {v : X → ℝ} (hv : Bd v) (U) (p q r s : NS) := hh hv p r * ip q.1 s.1 / 7 + JJ U (fun x => p.1.1 x * r.1.1 x) (fun x => q.1.1 x * s.1.1 x) / 2
lemma Pd_b {v U} (hv : Bd v) (hU : Bd U) (p q) : HI (bd (VV v U) (Pd p) (Pd q)) (∑ i, ∑ j ∈ univ.erase i, WW hv U (p i) (p j) (q i) (q j) * ∏ k ∈ (univ.erase i).erase j, ip (p k).1 (q k).1) := by
  have D (u i l x) : DD (e8 i l) (Pd u) x = (Dk l (u i)).1 (x i) * ∏ k ∈ univ.erase i, (u k).1.1 (x k) := by
    rw [Pd_D, Fintype.sum_eq_single i fun j n => by simp [e8, n, DD]]; /-> ⊢ DD (e8 i l i) (↑↑(u i)) (x i) * ∏ k ∈ univ.erase i, ↑↑(u k) (x k) = … -/ simp [e8, Dk_v]
  have A := pd_1 (fun k => (p k).1) fun k => (q k).1
  --> A : ∀ (i : Fin 8) (a b : ↥(DS X)), HI (fun x => (↑a (x i) * ∏ k ∈ univ.erase i, ↑↑(p k) (x k)) * (↑b (x i) * ∏ k ∈ univ.erase i, ↑↑(q k) (x k))) ((ip a) b * ∏ k ∈ univ.erase i, (ip ↑(p k)) ↑(q k))
  have B (i) := (A i (Mu hv (p i).1) (q i).1).cg (g := fun x => v (x i) * (Pd p x * Pd q x)) (fun x => by simp only [Pd, pr1 i, Mu_v]; ring) rfl
  --> B : ∀ (i : Fin 8), HI (fun x => v (x i) * (Pd p x * Pd q x)) ((ip ((Mu hv) ↑(p i))) ↑(q i) * ∏ k ∈ univ.erase i, (ip ↑(p k)) ↑(q k))
  refine (HI.sum univ fun i _ => (((HI.sum univ fun k _ => A i (Dk k (p i)) (Dk k (q i))).c 0.500014).add (B i)).add (HI.sum (univ.erase i) fun j m => (pd_2 hU (fun k => ⟨_, (dsd (p k).1).mul (dsd (q k).1)⟩) m).c (1/2))).cg (fun x => ?_) (sum_congr rfl fun i _ => ?_)
  --> x : C8
  --> ⊢ ∑ i, (0.500014 * ∑ i_1, (↑((Dk i_1) (p i)) (x i) * ∏ k ∈ univ.erase i, ↑↑(p k) (x k)) * (↑((Dk i_1) (q i)) (x i) * ∏ k ∈ univ.erase i, ↑↑(q k) (x k)) + v (x i) * (Pd p x * Pd q x) + ∑ i_1 ∈ univ.erase i, 1 / 2 * (U (x i - x i_1) * ∏ k, ↑⟨fun x => ↑↑(p k) x * ↑↑(q k) x, ⋯⟩ (x k))) = bd (VV v U) (Pd p) (Pd q) x
  · simp only [bd, D, VV, sum_add_distrib, mul_sum, sum_mul, add_mul, prod_mul_distrib, add_assoc, mul_assoc]; rfl
  --> i : Fin 8;  x✝ : i ∈ univ
  --> ⊢ 0.500014 * ∑ i_1, (ip ((Dk i_1) (p i))) ((Dk i_1) (q i)) * ∏ k ∈ univ.erase i, (ip ↑(p k)) ↑(q k) + (ip ((Mu hv) ↑(p i))) ↑(q i) * ∏ k ∈ univ.erase i, (ip ↑(p k)) ↑(q k) + ∑ i_1 ∈ univ.erase i, 1 / 2 * (JJ U ↑⟨fun x => ↑↑(p i) x * ↑↑(q i) x, ⋯⟩ ↑⟨fun x => ↑↑(p i_1) x * ↑↑(q i_1) x, ⋯⟩ * ∏ k ∈ (univ.erase i).erase i_1, ∫ (x : X), ↑⟨fun x => ↑↑(p k) x * ↑↑(q k) x, ⋯⟩ x) = …
  · simp only [WW, add_mul, sum_add_distrib]; refine congrArg₂ (· + ·) ?_ (sum_congr rfl fun _ _ => by simp only [ip_eq]; /-> x✝ : x✝¹ ∈ univ.erase i  ⊢ 1 / 2 * ((JJ U (fun x => ↑↑(p i) x * ↑↑(q i) x) fun x => ↑↑(p x✝¹) x * ↑↑(q x✝¹) x) * ∏ x ∈ (univ.erase i).erase x✝¹, ∫ (x_1 : X), ↑↑(p x) x_1 * ↑↑(q x) x_1) = (JJ U (fun x => ↑↑(p i) x * ↑↑(q i) x) fun x => ↑↑(p x✝¹) x * ↑↑(q x✝¹) x) / 2 * ∏ x ∈ (univ.erase i).erase x✝¹, ∫ (x_1 : X), ↑↑(p x) x_1 * ↑↑(q x) x_1 -/ ring)
    --> ⊢ … = ∑ x ∈ univ.erase i, hh hv (p i) (q i) * (ip ↑(p x)) ↑(q x) / 7 * ∏ k ∈ (univ.erase i).erase x, (ip ↑(p k)) ↑(q k)
    rw [sum_congr (s₁ := univ.erase i) (g := fun _ => hh hv (p i) (q i) / 7 * ∏ k ∈ univ.erase i, ip (p k).1 (q k).1) rfl fun j m => by rw [← mul_prod_erase _ _ m]; ring, c7, hh, ← sum_mul]; /-> ⊢ 0.500014 * ((∑ i_1, …) * …) + … = 7 * ((0.500014 * ∑ k, (ip ((Dk k) (p i))) ((Dk k) (q i)) + (ip ((Mu hv) ↑(p i))) ↑(q i)) / 7 * ∏ k ∈ univ.erase i, (ip ↑(p k)) ↑(q k)) -/ ring
abbrev P8 := Equiv.Perm (Fin 8)
def Sp (s : P8) := ∀ i, (s i).val < 5 ↔ i.val < 5
open Classical in
def ch (s : P8) : ℝ := if Sp s then ((Equiv.Perm.sign s : ℤ) : ℝ) else 0
lemma Sp.inv {s} (h : Sp s) : Sp s⁻¹ := fun i => by simpa using (h (s⁻¹ i)).symm
lemma ch_l {s} (h : Sp s) (t) : ch (s * t) = ch s * ch t := by
  have : Sp (s * t) ↔ Sp t := forall_congr' fun i => by rw [Equiv.Perm.mul_apply, h]
  simp [ch, this, h]
  --> ⊢ (if Sp (s * t) then ↑↑(Equiv.Perm.sign s) * ↑↑(Equiv.Perm.sign t) else 0) = if Sp t then ↑↑(Equiv.Perm.sign s) * ↑↑(Equiv.Perm.sign t) else 0
  split_ifs <;> first | rfl | tauto
lemma ch_i (s) : ch s⁻¹ = ch s := by
  have : Sp s⁻¹ ↔ Sp s := ⟨Sp.inv, Sp.inv⟩
  simp only [ch, this, Equiv.Perm.sign_inv]
  --> ⊢ (if Sp s⁻¹ then ↑↑(Equiv.Perm.sign s) else 0) = if Sp s then ↑↑(Equiv.Perm.sign s) else 0
  split_ifs <;> first | rfl | tauto
lemma ch_r {s} (h : Sp s) (t) : ch (t * s) = ch s * ch t := by rw [← ch_i, mul_inv_rev, ch_l h.inv, ch_i, ch_i]
lemma sp_s (i j) : Sp (Equiv.swap i j) ↔ (i.val < 5 ↔ j.val < 5) := by revert i j; unfold Sp; /-> ⊢ ∀ (i j : Fin 8), (∀ (i_1 : Fin 8), ↑((Equiv.swap i j) i_1) < 5 ↔ ↑i_1 < 5) ↔ (↑i < 5 ↔ ↑j < 5) -/ decide
lemma ch_s {i j} (n : i ≠ j) : ch (Equiv.swap i j) = if (i.val < 5 ↔ j.val < 5) then -1 else 0 := by simp [ch, sp_s, n]
irreducible_def AP : Finset P8 := univ
lemma AP_m (s) : s ∈ AP := by rw [AP_def]; /-> ⊢ s ∈ univ -/ exact mem_univ s
lemma AP_e (e : P8 ≃ P8) (f : P8 → ℝ) : ∑ s ∈ AP, f s = ∑ s ∈ AP, f (e s) := (sum_equiv e (by simp [AP_m]) fun _ _ => rfl).symm
def An (F : C8 → ℝ) (x : C8) := ∑ s ∈ AP, ch s * F (x ∘ s)
lemma An_s {F : C8 → ℝ} (h : ∀ p j : Fin 8, j.val = p + 5 → ∀ x, F (x ∘ Equiv.swap p j) = F x) (r : ∀ g, Iso g → ∀ x, F (g ∘ x) = F x) : Sy (An F) := by
  refine ⟨fun i j n e x => ?_, fun j hj x => ?_, fun g a x => sum_congr rfl fun s _ => by rw [comp_assoc, r g a]⟩
  --> i j : Fin 8;  n : i ≠ j;  e : ↑i < 5 ↔ ↑j < 5;  x : Fin 8 → X
  --> ⊢ An F (x ∘ ⇑(Equiv.swap i j)) = -An F x
  · rw [An, An, ← sum_neg_distrib]; symm; rw [AP_e (Equiv.mulLeft (Equiv.swap i j))]; refine sum_congr rfl fun s _ => ?_
    --> s : P8;  x✝ : s ∈ AP
    --> ⊢ -(ch ((Equiv.mulLeft (Equiv.swap i j)) s) * F (x ∘ ⇑((Equiv.mulLeft (Equiv.swap i j)) s))) = ch s * F ((x ∘ ⇑(Equiv.swap i j)) ∘ ⇑s)
    simp [ch_l ((sp_s i j).2 e), ch_s n, e, comp_assoc]
  --> j : Fin 8;  hj : 5 ≤ ↑j;  x : C8  ⊢ An F x = ∑ i with ↑i < 5, An F (x ∘ ⇑(Equiv.swap i j))
  let T (l i : Fin 8) := ∑ s ∈ AP, if s l = j then ch s * F ((x ∘ s) ∘ Equiv.swap i l) else 0
  have a : ∑ i : Fin 8 with i.val < 5, An F (x ∘ Equiv.swap i j) = ∑ l, ∑ i : Fin 8 with i.val < 5, T l i := by
    simp only [An, T, sc8 AP]; refine sum_congr rfl fun s _ => ?_
    --> s : P8;  x✝ : s ∈ AP
    --> ⊢ ∑ i with ↑i < 5, ch s * F ((x ∘ ⇑(Equiv.swap i j)) ∘ ⇑s) = ∑ i, ∑ i_1 with ↑i_1 < 5, if s i = j then ch s * F ((x ∘ ⇑s) ∘ ⇑(Equiv.swap i_1 i)) else 0
    obtain ⟨l, rfl⟩ := s.surjective j
    --> l : Fin 8;  hj : 5 ≤ ↑(s l)
    --> ⊢ ∑ i with ↑i < 5, ch s * F ((x ∘ ⇑(Equiv.swap i (s l))) ∘ ⇑s) = ∑ i, ∑ i_1 with ↑i_1 < 5, if s i = s l then … else 0
    rw [Fintype.sum_eq_single l fun k n => by simp [n]]; by_cases p : Sp s
    --> p : Sp s  ⊢ … = ∑ i with ↑i < 5, if s l = s l then ch s * F ((x ∘ ⇑s) ∘ ⇑(Equiv.swap i l)) else 0
    · refine (sum_equiv s (fun i => by simp [p i]) fun i _ => ?_).symm
      --> i : Fin 8;  x✝ : i ∈ {i | ↑i < 5}
      --> ⊢ (if s l = s l then … else 0) = ch s * F ((x ∘ ⇑(Equiv.swap (s i) (s l))) ∘ ⇑s)
      rw [if_pos rfl]; congr 2; funext k; /-> k : Fin 8  ⊢ ((x ∘ ⇑s) ∘ ⇑(Equiv.swap i l)) k = ((x ∘ ⇑(Equiv.swap (s i) (s l))) ∘ ⇑s) k -/ simp only [comp_apply, s.injective.swap_apply]
    --> p : ¬Sp s  ⊢ … = ∑ i with ↑i < 5, if s l = s l then ch s * F ((x ∘ ⇑s) ∘ ⇑(Equiv.swap i l)) else 0
    · simp [ch, p]
  have b (l) : ∑ i : Fin 8 with i.val < 5, T l i = ∑ s ∈ AP, if s l = j then ch s * F (x ∘ s) else 0 := by
    by_cases hl : l.val < 5
    --> hl : ↑l < 5
    · have (s : P8) (e : s l = j) : ch s = 0 := if_neg fun p => by have := p l; /-> s : P8;  e : s l = j;  p : Sp s;  this : ↑(s l) < 5 ↔ ↑l < 5  ⊢ False -/ omega
      simp +contextual [T, this]
    --> hl : ¬↑l < 5
    obtain ⟨p, hp⟩ : ∃ p : Fin 8, l.val = p + 5 := ⟨⟨l - 5, by omega⟩, by simp; /-> ⊢ ↑l = ↑l - 5 + 5 -/ omega⟩
    rw [sum_eq_single_of_mem p (by simp; omega)]; /-> ⊢ T l p = ∑ s ∈ AP, if s l = j then ch s * F (x ∘ ⇑s) else 0 -/ · simp only [T, h p l hp]
    --> ⊢ ∀ b ∈ {i | ↑i < 5}, b ≠ p → T l b = 0
    intro i m n; simp at m
    --> i : Fin 8;  n : i ≠ p;  m : ↑i < 5  ⊢ T l i = 0
    have e : i.val < 5 ↔ p.val < 5 := by omega
    have li : l ≠ i := by omega
    have lp : l ≠ p := by omega
    suffices T l i = -T l i by linarith
    simp only [T]; rw [← sum_neg_distrib, AP_e (Equiv.mulRight (Equiv.swap i p))]; refine sum_congr rfl fun s _ => ?_
    --> s : P8;  x✝ : s ∈ AP
    --> ⊢ (if ((Equiv.mulRight (Equiv.swap i p)) s) l = j then ch ((Equiv.mulRight (Equiv.swap i p)) s) * F ((x ∘ ⇑((Equiv.mulRight (Equiv.swap i p)) s)) ∘ ⇑(Equiv.swap i l)) else 0) = -if s l = j then ch s * F ((x ∘ ⇑s) ∘ ⇑(Equiv.swap i l)) else 0
    have : (x ∘ ⇑(s * Equiv.swap i p)) ∘ Equiv.swap i l = ((x ∘ s) ∘ Equiv.swap i l) ∘ Equiv.swap p l := by
      funext k; simp only [comp_apply, Equiv.Perm.mul_apply]; congr 2; clear * - n li lp; simp only [Equiv.swap_apply_def]; /-> k : Fin 8  ⊢ (if (if k = i then l else if k = l then i else k) = i then p else if (if k = i then l else if k = l then i else k) = p then i else if k = i then l else if k = l then i else k) = if (if k = p then l else if k = l then p else k) = i then l else if (if k = p then l else if k = l then p else k) = l then i else if k = p then l else if k = l then p else k -/ grind
    simp only [Equiv.coe_mulRight, this, h p l hp, ch_r ((sp_s i p).2 e), ch_s n, if_pos e, Equiv.Perm.mul_apply, Equiv.swap_apply_of_ne_of_ne li lp]; /-> ⊢ (if s l = j then -1 * ch s * F ((x ∘ ⇑s) ∘ ⇑(Equiv.swap i l)) else 0) = … -/ split_ifs <;> ring
  rw [a]; simp only [b, sc8 AP]; /-> ⊢ An F x = ∑ a ∈ AP, ∑ i, if a i = j then ch a * F (x ∘ ⇑a) else 0 -/ exact sum_congr rfl fun s _ => by simp [← Equiv.eq_symm_apply]
def HH (W : ℕ → ℕ → ℕ → ℕ → ℝ) (p q : Fin 8 → ℕ) := ∑ i, ∑ j, if i ≠ j ∧ ∀ k, k = i ∨ k = j ∨ p k = q k then W (p i) (p j) (q i) (q j) else 0
def H2 (W : ℕ → ℕ → ℕ → ℕ → ℝ) (p q : Fin 8 → ℕ) := ∑ i, ∑ j, if i ≠ j ∧ ∀ k, k = i ∨ k = j ∨ p k = q k then W (p i) (p j) (q i) (q j) - (if i.val / 5 = j.val / 5 then W (p i) (p j) (q j) (q i) else 0) else 0
lemma HH_p (W p q) (s : P8) : HH W (p ∘ s) (q ∘ s) = HH W p q := Fintype.sum_equiv s _ _ fun i => Fintype.sum_equiv s _ _ fun j =>
  if_congr (and_congr (by simp) (s.forall_congr (by simp))) rfl rfl
lemma HH_2 (W) (p q : Fin 8 → ℕ) (h : ∀ k l, p k = q l → (l.val < 5 ↔ k.val < 5) → l = k) : ∑ s ∈ AP, ch s * HH W p (q ∘ s) = H2 W p q := by
  simp only [HH, mul_sum, ← sc8 AP]; refine sum_congr rfl fun i _ => sum_congr rfl fun j _ => ?_
  --> i : Fin 8;  x✝¹ : i ∈ univ;  j : Fin 8;  x✝ : j ∈ univ
  --> ⊢ (∑ a ∈ AP, ch a * if i ≠ j ∧ ∀ (k : Fin 8), k = i ∨ k = j ∨ p k = (q ∘ ⇑a) k then W (p i) (p j) ((q ∘ ⇑a) i) ((q ∘ ⇑a) j) else 0) = if i ≠ j ∧ ∀ (k : Fin 8), k = i ∨ k = j ∨ p k = q k then W (p i) (p j) (q i) (q j) - if ↑i / 5 = ↑j / 5 then W (p i) (p j) (q j) (q i) else 0 else 0
  by_cases n : i = j; /-> n : i = j -/ · simp [n]
  --> n : ¬i = j
  rw [sum_eq_add_of_mem 1 (Equiv.swap i j) (AP_m _) (AP_m _) (fun e => n (Equiv.swap_eq_one_iff.1 e.symm))]
  --> ⊢ ((ch 1 * if i ≠ j ∧ ∀ (k : Fin 8), k = i ∨ k = j ∨ p k = (q ∘ ⇑1) k then W (p i) (p j) ((q ∘ ⇑1) i) ((q ∘ ⇑1) j) else 0) + ch (Equiv.swap i j) * if i ≠ j ∧ ∀ (k : Fin 8), k = i ∨ k = j ∨ p k = (q ∘ ⇑(Equiv.swap i j)) k then W (p i) (p j) ((q ∘ ⇑(Equiv.swap i j)) i) ((q ∘ ⇑(Equiv.swap i j)) j) else 0) = …
  · have e : (∀ k, k = i ∨ k = j ∨ p k = q (Equiv.swap i j k)) ↔ ∀ k, k = i ∨ k = j ∨ p k = q k := forall_congr' fun k => by rw [Equiv.swap_apply_def]; /-> k : Fin 8  ⊢ k = i ∨ k = j ∨ p k = q (if k = i then j else if k = j then i else k) ↔ k = i ∨ k = j ∨ p k = q k -/ split_ifs <;> simp [*]
    have d : (i.val < 5 ↔ j.val < 5) ↔ i.val / 5 = j.val / 5 := by omega
    have o : ch 1 = 1 := by simp [ch, Sp]
    simp only [comp_apply, e, ch_s n, d, o, Equiv.Perm.one_apply, Equiv.swap_apply_left, Equiv.swap_apply_right]; /-> ⊢ ((1 * if … then W (p i) (p j) (q i) (q j) else 0) + (if ↑i / 5 = ↑j / 5 then -1 else 0) * if i ≠ j ∧ ∀ (k : Fin 8), k = i ∨ k = j ∨ p k = q k then W (p i) (p j) (q j) (q i) else 0) = if i ≠ j ∧ ∀ (k : Fin 8), k = i ∨ k = j ∨ p k = q k then … else 0 -/ split_ifs <;> first | ring1 | contradiction | (simp_all; done) | grind
  --> ⊢ ∀ c ∈ AP, c ≠ 1 ∧ c ≠ Equiv.swap i j → (ch c * if i ≠ j ∧ ∀ (k : Fin 8), k = i ∨ k = j ∨ p k = (q ∘ ⇑c) k then W (p i) (p j) ((q ∘ ⇑c) i) ((q ∘ ⇑c) j) else 0) = 0
  intro s _ m; by_cases S : Sp s; swap; /-> s : Equiv.Perm (Fin 8);  a✝ : s ∈ AP;  m : s ≠ 1 ∧ s ≠ Equiv.swap i j;  S : ¬Sp s  ⊢ (ch s * if i ≠ j ∧ ∀ (k : Fin 8), k = i ∨ k = j ∨ p k = (q ∘ ⇑s) k then W (p i) (p j) ((q ∘ ⇑s) i) ((q ∘ ⇑s) j) else 0) = 0 -/ · simp [ch, S]
  --> s : Equiv.Perm (Fin 8);  a✝ : s ∈ AP;  m : s ≠ 1 ∧ s ≠ Equiv.swap i j;  S : Sp s
  --> ⊢ (ch s * if i ≠ j ∧ ∀ (k : Fin 8), k = i ∨ k = j ∨ p k = (q ∘ ⇑s) k then W (p i) (p j) ((q ∘ ⇑s) i) ((q ∘ ⇑s) j) else 0) = 0
  rw [if_neg, mul_zero]; rintro ⟨_, e⟩
  --> left✝ : i ≠ j;  e : ∀ (k : Fin 8), k = i ∨ k = j ∨ p k = (q ∘ ⇑s) k  ⊢ False
  have f (k) : k = i ∨ k = j ∨ s k = k := (e k).imp id (Or.imp id fun e => h _ _ e (S k))
  have I := @s.injective
  --> I : Injective ⇑s
  have c : s i = i ∧ s j = j ∨ s i = j ∧ s j = i := by have a := f (s i); have b := f (s j); have c := I.ne n; simp only [I.eq_iff] at a b; /-> c : s i ≠ s j;  a : s i = i ∨ s i = j ∨ s i = i;  b : s j = i ∨ s j = j ∨ s j = j -/ omega
  rcases c with c | c
  --> c : s i = i ∧ s j = j
  · exact m.1 (Equiv.ext fun k => by rcases f k with e | e | e <;> simp [e, c])
  --> c : s i = j ∧ s j = i
  · exact m.2 (Equiv.ext fun k => by have := f k; rw [Equiv.swap_apply_def]; clear * - this c; /-> k : Fin 8;  this : k = i ∨ k = j ∨ s k = k  ⊢ s k = if k = i then j else if k = j then i else k -/ grind)
lemma An_e {v U} (hv : Bd v) (hU : Bd U) (φ : ℕ → NS) (sm : ∀ p, ContDiff ℝ (⊤:ℕ∞) (φ p).1.1) (hon : ∀ p < 33, ∀ q < 33, ip (φ p).1 (φ q).1 = if p = q then 1 else 0)
    (W : ℕ → ℕ → ℕ → ℕ → ℝ) (hW : ∀ p < 33, ∀ q < 33, ∀ r < 33, ∀ s < 33, WW hv U (φ p) (φ q) (φ r) (φ s) = W p q r s)
    (T : Finset ℕ) (c : ℕ → ℝ) (o : ℕ → Fin 8 → ℕ) (lt : ∀ t k, o t k < 33) (h : ∀ t u k l, o t k = o u l → (l.val < 5 ↔ k.val < 5) → l = k)
    (neg : ∑ t ∈ T, ∑ u ∈ T, c t * c u * H2 W (o t) (o u) < 0) (f) (hf : f = An fun x => ∑ t ∈ T, c t * Pd (fun k => φ (o t k)) x) : N1 f ∧ ContDiff ℝ (⊤:ℕ∞) f ∧ ∫ x, bd (VV v U) f f x < 0 := by
  obtain ⟨F, hF⟩ : ∃ F : ℕ × P8 → C8 → ℝ, ∀ a, F a = Pd fun k => φ (o a.1 (a.2 k)) := ⟨_, fun _ => rfl⟩
  have N (a) : N1 (F a) := hF a ▸ Pd_n _
  have e : f = fun x => ∑ a ∈ T ×ˢ AP, (c a.1 * ch a.2) * F a x := by
    funext x; rw [hf, An, AP_e (Equiv.inv P8), sum_product_right]; refine sum_congr rfl fun s _ => ?_; rw [mul_sum]; refine sum_congr rfl fun t _ => ?_
    --> x : C8;  s : P8;  x✝¹ : s ∈ AP;  t : ℕ;  x✝ : t ∈ T
    --> ⊢ ch ((Equiv.inv P8) s) * (c t * Pd (fun k => φ (o t k)) (x ∘ ⇑((Equiv.inv P8) s))) = c (t, s).1 * ch (t, s).2 * F (t, s) x
    rw [hF, Pd, ← Equiv.prod_comp s, Equiv.inv_apply, ch_i]; simp [Pd]; /-> ⊢ ch s * (c t * ∏ x_1, ↑↑(φ (o t (s x_1))) (x x_1)) = c t * ch s * ∏ x_1, ↑↑(φ (o t (s x_1))) (x x_1) -/ ring
  have I (a b : ℕ × P8) : HI (bd (VV v U) (F a) (F b)) (HH W (o a.1 ∘ a.2) (o b.1 ∘ b.2)) := by
    rw [hF, hF]; refine (Pd_b hv hU _ _).cg (fun _ => rfl) (sum_congr rfl fun i _ => ?_)
    --> i : Fin 8;  x✝ : i ∈ univ
    --> ⊢ ∑ j ∈ univ.erase i, WW hv U (φ (o a.1 (a.2 i))) (φ (o a.1 (a.2 j))) (φ (o b.1 (b.2 i))) (φ (o b.1 (b.2 j))) * ∏ k ∈ (univ.erase i).erase j, (ip ↑(φ (o a.1 (a.2 k)))) ↑(φ (o b.1 (b.2 k))) = ∑ j, if i ≠ j ∧ ∀ (k : Fin 8), k = i ∨ k = j ∨ (o a.1 ∘ ⇑a.2) k = (o b.1 ∘ ⇑b.2) k then W ((o a.1 ∘ ⇑a.2) i) ((o a.1 ∘ ⇑a.2) j) ((o b.1 ∘ ⇑b.2) i) ((o b.1 ∘ ⇑b.2) j) else 0
    simp only [hW _ (lt _ _) _ (lt _ _) _ (lt _ _) _ (lt _ _), hon _ (lt _ _) _ (lt _ _), prod_boole, mul_boole]
    --> ⊢ (∑ x ∈ univ.erase i, if ∀ i_1 ∈ (univ.erase i).erase x, o a.1 (a.2 i_1) = o b.1 (b.2 i_1) then W (o a.1 (a.2 i)) (o a.1 (a.2 x)) (o b.1 (b.2 i)) (o b.1 (b.2 x)) else 0) = …
    rw [← filter_ne' univ i, sum_filter]; refine sum_congr rfl fun j _ => ?_
    --> j : Fin 8;  x✝ : j ∈ univ
    --> ⊢ (if j ≠ i then if ∀ i_1 ∈ {a | a ≠ i}.erase j, o a.1 (a.2 i_1) = o b.1 (b.2 i_1) then W (o a.1 (a.2 i)) (o a.1 (a.2 j)) (o b.1 (b.2 i)) (o b.1 (b.2 j)) else 0 else 0) = …
    simp only [← ite_and]; refine @if_congr _ _ _ (_) (_) _ _ _ _ ?_ rfl rfl; simp only [mem_erase, mem_filter, mem_univ, comp]; clear * -; /-> ⊢ (j ≠ i ∧ ∀ (i_1 : Fin 8), i_1 ≠ j ∧ True ∧ i_1 ≠ i → o a.1 (a.2 i_1) = o b.1 (b.2 i_1)) ↔ i ≠ j ∧ ∀ (k : Fin 8), k = i ∨ k = j ∨ o a.1 (a.2 k) = o b.1 (b.2 k) -/ grind
  rw [e]; refine ⟨N1.sum _ fun a => (N a).c _, ContDiff.sum fun a _ => contDiff_const.mul (by rw [hF]; exact contDiff_prod fun k _ => (sm _).comp (contDiff_apply ℝ X k)), ?_⟩
  --> ⊢ ∫ (x : C8), bd (VV v U) (fun x => ∑ a ∈ T ×ˢ AP, c a.1 * ch a.2 * F a x) (fun x => ∑ a ∈ T ×ˢ AP, c a.1 * ch a.2 * F a x) x < 0
  refine lt_of_eq_of_lt ((HI.sum (T ×ˢ AP) fun a _ => HI.sum (T ×ˢ AP) fun b _ => (I a b).c (c a.1 * ch a.2 * (c b.1 * ch b.2))).cg (fun x => ?_) ?_).e (mul_neg_of_neg_of_pos neg (sum_pos' (s := AP) (fun s _ => sq_nonneg (ch s)) ⟨1, AP_m _, by simp [ch, Sp]⟩))
  --> x : C8
  --> ⊢ ∑ i ∈ T ×ˢ AP, ∑ i_1 ∈ T ×ˢ AP, c i.1 * ch i.2 * (c i_1.1 * ch i_1.2) * bd (VV v U) (F i) (F i_1) x = …
  · simp only [bd, DD_sum _ _ fun a => (N a).df, sum_mul_sum]; have s3 (f : Fin 3 → ℕ × P8 → ℝ) : ∑ i, ∑ a ∈ T ×ˢ AP, f i a = ∑ a ∈ T ×ˢ AP, ∑ i, f i a := sum_comm
    --> ⊢ ∑ i ∈ T ×ˢ AP, ∑ i_1 ∈ T ×ˢ AP, … * (0.500014 * ∑ i_2, ∑ k, DD (e8 i_2 k) (F i) x * DD (e8 i_2 k) (F i_1) x + VV v U x * (F i x * F i_1 x)) = 0.500014 * ∑ x_1, ∑ x_2, ∑ i ∈ T ×ˢ AP, ∑ j ∈ T ×ˢ AP, c i.1 * ch i.2 * DD (e8 x_1 x_2) (F i) x * (c j.1 * ch j.2 * DD (e8 x_1 x_2) (F j) x) + VV v U x * ∑ i ∈ T ×ˢ AP, ∑ j ∈ T ×ˢ AP, c i.1 * ch i.2 * F i x * (c j.1 * ch j.2 * F j x)
    simp only [s3, sc8 (T ×ˢ AP), mul_sum (T ×ˢ AP), ← sum_add_distrib]
    --> ⊢ … = ∑ x_1 ∈ T ×ˢ AP, ∑ x_2 ∈ T ×ˢ AP, (0.500014 * ∑ i, ∑ i_1, c x_1.1 * ch x_1.2 * DD (e8 i i_1) (F x_1) x * (c x_2.1 * ch x_2.2 * DD (e8 i i_1) (F x_2) x) + VV v U x * (c x_1.1 * ch x_1.2 * F x_1 x * (c x_2.1 * ch x_2.2 * F x_2 x)))
    refine sum_congr rfl fun a _ => sum_congr rfl fun b _ => ?_
    --> a : ℕ × P8;  x✝¹ : a ∈ T ×ˢ AP;  b : ℕ × P8;  x✝ : b ∈ T ×ˢ AP
    --> ⊢ c a.1 * ch a.2 * (c b.1 * ch b.2) * (0.500014 * ∑ i, ∑ k, DD (e8 i k) (F a) x * DD (e8 i k) (F b) x + VV v U x * (F a x * F b x)) = 0.500014 * ∑ i, ∑ i_1, c a.1 * ch a.2 * DD (e8 i i_1) (F a) x * (c b.1 * ch b.2 * DD (e8 i i_1) (F b) x) + VV v U x * (c a.1 * ch a.2 * F a x * (c b.1 * ch b.2 * F b x))
    simp only [mul_mul_mul_comm _ (DD _ _ _), ← mul_sum]; /-> ⊢ … = 0.500014 * (c a.1 * ch a.2 * (c b.1 * ch b.2) * ∑ i, ∑ i_1, DD (e8 i i_1) (F a) x * DD (e8 i i_1) (F b) x) + … -/ ring
  --> ⊢ ∑ i ∈ T ×ˢ AP, ∑ i_1 ∈ T ×ˢ AP, c i.1 * ch i.2 * (c i_1.1 * ch i_1.2) * HH W (o i.1 ∘ ⇑i.2) (o i_1.1 ∘ ⇑i_1.2) = (∑ t ∈ T, ∑ u ∈ T, c t * c u * H2 W (o t) (o u)) * ∑ i ∈ AP, ch i ^ 2
  rw [sum_product, sum_mul]; refine sum_congr rfl fun t _ => ?_; simp only [sum_product]; rw [sum_comm, sum_mul]; refine sum_congr rfl fun u _ => ?_
  --> t : ℕ;  x✝¹ : t ∈ T;  u : ℕ;  x✝ : u ∈ T
  --> ⊢ ∑ x ∈ AP, ∑ x_1 ∈ AP, c t * ch x * (c u * ch x_1) * HH W (o t ∘ ⇑x) (o u ∘ ⇑x_1) = c t * c u * H2 W (o t) (o u) * ∑ i ∈ AP, ch i ^ 2
  rw [mul_sum]; refine sum_congr rfl fun s _ => ?_; by_cases S : Sp s; swap; /-> s : P8;  x✝ : s ∈ AP;  S : ¬Sp s  ⊢ ∑ x ∈ AP, c t * ch s * (c u * ch x) * HH W (o t ∘ ⇑s) (o u ∘ ⇑x) = c t * c u * H2 W (o t) (o u) * ch s ^ 2 -/ · simp [show ch s = 0 from if_neg S]
  --> s : P8;  x✝ : s ∈ AP;  S : Sp s
  --> ⊢ ∑ x ∈ AP, c t * ch s * (c u * ch x) * HH W (o t ∘ ⇑s) (o u ∘ ⇑x) = c t * c u * H2 W (o t) (o u) * ch s ^ 2
  rw [AP_e (Equiv.mulRight s), ← HH_2 W _ _ (h t u), mul_sum, sum_mul]; refine sum_congr rfl fun r _ => ?_
  --> r : P8;  x✝ : r ∈ AP
  --> ⊢ c t * ch s * (c u * ch ((Equiv.mulRight s) r)) * HH W (o t ∘ ⇑s) (o u ∘ ⇑((Equiv.mulRight s) r)) = c t * c u * (ch r * HH W (o t) (o u ∘ ⇑r)) * ch s ^ 2
  simp only [Equiv.coe_mulRight, ch_r S, Equiv.Perm.coe_mul, ← comp_assoc, HH_p]; /-> ⊢ c t * ch s * (c u * (ch s * ch r)) * HH W (o t) (o u ∘ ⇑r) = … -/ ring
lemma gso (f g : ℕ → DS X) (n) (h : ∀ k < n, ∃ v, v = g k - ∑ j ∈ range k, ip (g k) (f j) • f j ∧ f k = (√(ip v v))⁻¹ • v) (p : ∀ k < n, 0 < ip (f k) (f k)) : ∀ k < n, ∀ l < n, ip (f k) (f l) = if k = l then 1 else 0 := by
  induction n with
  --> h : ∀ k < 0, ∃ v, v = g k - ∑ j ∈ range k, (ip (g k)) (f j) • f j ∧ f k = (√((ip v) v))⁻¹ • v
  --> p : ∀ k < 0, 0 < (ip (f k)) (f k)  ⊢ ∀ k < 0, ∀ l < 0, (ip (f k)) (f l) = if k = l then 1 else 0
  | zero => simp
  | succ n ih =>
    --> ih : (∀ k < n, ∃ v, v = g k - ∑ j ∈ range k, (ip (g k)) (f j) • f j ∧ f k = (√((ip v) v))⁻¹ • v) → (∀ k < n, 0 < (ip (f k)) (f k)) → ∀ k < n, ∀ l < n, (ip (f k)) (f l) = if k = l then 1 else 0
    --> h : ∀ k < n + 1, ∃ v, v = g k - ∑ j ∈ range k, (ip (g k)) (f j) • f j ∧ f k = (√((ip v) v))⁻¹ • v
    --> p : ∀ k < n + 1, 0 < (ip (f k)) (f k)
    --> ⊢ ∀ k < n + 1, ∀ l < n + 1, (ip (f k)) (f l) = if k = l then 1 else 0
    have ih := ih (fun k m => h k (by omega)) fun k m => p k (by omega)
    --> ih : ∀ k < n, ∀ l < n, (ip (f k)) (f l) = if k = l then 1 else 0
    obtain ⟨v, a, b⟩ := h n (by omega)
    --> v : ↥(DS X);  a : v = g n - ∑ j ∈ range n, (ip (g n)) (f j) • f j;  b : f n = (√((ip v) v))⁻¹ • v
    have z (l) (m : l < n) : ip (f n) (f l) = 0 := by
      have : ip v (f l) = 0 := by
        rw [a, LinearMap.map_sub₂, LinearMap.map_sum₂, sum_congr rfl fun j k => by rw [LinearMap.map_smul₂, ih j (mem_range.1 k) l m]]; /-> ⊢ ((ip (g n)) (f l) - ∑ j ∈ range n, (ip (g n)) (f j) • if j = l then 1 else 0) = 0 -/ simp [m]
      rw [b, LinearMap.map_smul₂, this, smul_zero]
    have o : ip (f n) (f n) = 1 := by
      have := p n (by omega); rw [b, LinearMap.map_smul₂, map_smul, smul_smul, ← mul_inv, Real.mul_self_sqrt (ip_nn v)] at this ⊢
      --> this : 0 < ((ip v) v)⁻¹ • (ip v) v  ⊢ ((ip v) v)⁻¹ • (ip v) v = 1
      exact inv_mul_cancel₀ fun e => by simp [e] at this
    intro k x l y
    --> k : ℕ;  x : k < n + 1;  l : ℕ;  y : l < n + 1
    rcases Nat.lt_succ_iff_lt_or_eq.1 x with x | x <;> rcases Nat.lt_succ_iff_lt_or_eq.1 y with y | y
    --> x : k < n;  y : l < n
    · exact ih k x l y
    --> x : k < n;  y : l = n
    · rw [y, ip_s, z k x, if_neg x.ne]
    --> x : k = n;  y : l < n
    · rw [x, z l y, if_neg y.ne']
    --> x : k = n;  y : l = n
    · simp [x, y, o]
end

end SU
section
open Numerics
def fa0 (H : Facts) := H.1
def fa1 (H : Facts) := H.2.1
def fa2 (H : Facts) := H.2.2.1
def fa3 (H : Facts) := H.2.2.2.1
def fb0 (H : Facts) := H.2.2.2.2.1
def fb1 (H : Facts) := H.2.2.2.2.2.1
def fb2 (H : Facts) := H.2.2.2.2.2.2.1
def fm0 (H : Facts) := H.2.2.2.2.2.2.2.1
def fm1 (H : Facts) := H.2.2.2.2.2.2.2.2.1
def fm2 (H : Facts) := H.2.2.2.2.2.2.2.2.2.1
def fr0 (H : Facts) := H.2.2.2.2.2.2.2.2.2.2.1
def fr1 (H : Facts) := H.2.2.2.2.2.2.2.2.2.2.2.1
def fr2 (H : Facts) := H.2.2.2.2.2.2.2.2.2.2.2.2.1
def fr3 (H : Facts) := H.2.2.2.2.2.2.2.2.2.2.2.2.2.1
def fgs (H : Facts) := H.2.2.2.2.2.2.2.2.2.2.2.2.2.2.1
lemma uGb_c (x y e f l : ℕ) : uGb x y e f l = uGb0 x y e f l := by
  unfold uGb; refine ite_eq_right_iff.2 fun h => ?_; unfold uGbT; rw [if_pos h.1]
  --> h : 0 = 1 ∧ ta (tri (x - 1) (y - 1)) + 1 = x ∧ tb (tri (x - 1) (y - 1)) + 1 = y ∧ ta (tri e f) = e ∧ tb (tri e f) = f ∧ 0 = 0
  --> ⊢ uGb0 (ta (tri (x - 1) (y - 1)) + 1) (tb (tri (x - 1) (y - 1)) + 1) (ta (tri e f)) (tb (tri e f)) l = uGb0 x y e f l
  all_goals (have h := h.2; congr 1 <;> tauto)
lemma uG_c (x y e f r k : ℕ) : uG x y e f r k = uG0 x y e f r k := by
  unfold uG; refine ite_eq_right_iff.2 fun h => ?_; unfold uGT; rw [if_pos h.1]
  --> h : (0 = 0 ∧ 2 * r + k ≤ udg (ta (tri e f)) + udg (tb (tri e f)) + if tri x y = 0 then 4 else if tb (tri x y) = 0 then 2 else 0) ∧ ta (tri x y) = x ∧ tb (tri x y) = y ∧ ta (tri e f) = e ∧ tb (tri e f) = f ∧ 0 = 0
  --> ⊢ uG0 (ta (tri x y)) (tb (tri x y)) (ta (tri e f)) (tb (tri e f)) r k = uG0 x y e f r k
  all_goals (have h := h.2; congr 1 <;> tauto)
lemma uH_c (x y e f r k : ℕ) : uH x y e f r k = uH0 x y e f r k := by
  unfold uH; refine ite_eq_right_iff.2 fun h => ?_; unfold uHT; rw [if_pos h.1]
  --> h : (0 = 0 ∧ 2 * r + k ≤ udg (ta (tri e f)) + udg (tb (tri e f)) + if tri x y = 0 then 4 else if tb (tri x y) = 0 then 2 else 0) ∧ ta (tri x y) = x ∧ tb (tri x y) = y ∧ ta (tri e f) = e ∧ tb (tri e f) = f ∧ 0 = 0
  --> ⊢ uH0 (ta (tri x y)) (tb (tri x y)) (ta (tri e f)) (tb (tri e f)) r k = uH0 x y e f r k
  all_goals (have h := h.2; congr 1 <;> tauto)
lemma uGr_c (x y u v : ℕ) : uGr x y u v = uGr0 x y u v := by
  unfold uGr; refine ite_eq_right_iff.2 fun h => ?_; unfold uGrT; rw [if_pos h.1]
  --> h : ups v < upw (upc u) ∧ upl (upc u) (ups v) = v ∧ 0 = 0
  --> ⊢ uGr0 x y u (upl (upc u) (ups v)) = uGr0 x y u v
  all_goals (have h := h.2; congr 1 <;> tauto)
lemma uGt_c (x y u v : ℕ) : uGt x y u v = uGt0 x y u v := by
  unfold uGt; refine ite_eq_right_iff.2 fun h => ?_; unfold uGtT; rw [if_pos h.1]
  --> h : ups v < upw (upc u) ∧ upl (upc u) (ups v) = v ∧ 0 = 0
  --> ⊢ uGt0 x y u (upl (upc u) (ups v)) = uGt0 x y u v
  all_goals (have h := h.2; congr 1 <;> tauto)
lemma uB_c (x y u q : ℕ) : uB x y u q = uB0 x y u q := by
  unfold uB; refine ite_eq_right_iff.2 fun h => ?_; unfold uBT; rw [if_pos h.1]
  --> h : (ups u < upw (ucl q) ∧ (y = 0 ∨ y = uty q)) ∧ upl (ucl q) (ups u) = u ∧ 0 = 0
  --> ⊢ uB0 x y (upl (ucl q) (ups u)) q = uB0 x y u q
  all_goals (have h := h.2; congr 1 <;> tauto)
def ufp (H : Facts) := H.2.2.2.2.2.2.2.2.2.2.2.2.2.2.2.1
lemma uI_c (z e f n a : ℕ) : uI z e f n a = uI0 z e f n a := by
  unfold uI; refine ite_eq_right_iff.2 fun h => ?_; unfold uIT; /-> h : (n ≤ u2g e + u2g f ∧ f ≤ e) ∧ 0 = 0  ⊢ (if n ≤ u2g e + u2g f ∧ f ≤ e then uI0 z e f n a else 0) = uI0 z e f n a -/ rw [if_pos h.1]
lemma uII_c (z e f n m a : ℕ) : uII z e f n m a = uII0 z e f n m a := by
  unfold uII; refine ite_eq_right_iff.2 fun h => ?_; unfold uIIT; rw [if_pos h.1]
  --> h : (n ≤ u2g (ta (tri e f)) ∧ m ≤ u2g (tb (tri e f))) ∧ ta (tri e f) = e ∧ tb (tri e f) = f ∧ 0 = 0
  --> ⊢ uII0 z (ta (tri e f)) (tb (tri e f)) n m a = uII0 z e f n m a
  all_goals (have h := h.2; congr 1 <;> tauto)
lemma uJ_c (d e : ℕ) : uJ d e = uJ0 d e := by
  unfold uJ; refine ite_eq_right_iff.2 fun h => ?_; unfold uJT; rw [if_pos h.1]
  --> h : udo (udc d) + (e - udo (udc d)) ≤ d ∧ udo (udc d) + (e - udo (udc d)) = e ∧ 0 = 0
  --> ⊢ uJ0 d (udo (udc d) + (e - udo (udc d))) = uJ0 d e
  all_goals (have h := h.2; congr 1 <;> tauto)
lemma uTa_c (d u q : ℕ) : uTa d u q = uTa0 d u q := by
  unfold uTa; refine ite_eq_right_iff.2 fun h => ?_; unfold uTaT; rw [if_pos h.1]
  --> h : (d - udo (udc d) < udw (nx (upc u) (ucl q)) ∧ ucl q ≤ upc u + 9) ∧ udo (nx (upc u) (ucl q)) + (d - udo (udc d)) = d ∧ 0 = 0
  --> ⊢ uTa0 (udo (nx (upc u) (ucl q)) + (d - udo (udc d))) u q = uTa0 d u q
  all_goals (have h := h.2; congr 1 <;> tauto)
lemma uTb_c (d p q : ℕ) : uTb d p q = uTb0 d p q := by
  unfold uTb; refine ite_eq_right_iff.2 fun h => ?_; unfold uTbT; rw [if_pos h.1]
  --> h : d - udo (udc d) < udw (utc (tri p q)) ∧ udo (utc (tri p q)) + (d - udo (udc d)) = d ∧ ta (tri p q) = p ∧ tb (tri p q) = q ∧ 0 = 0
  --> ⊢ uTb0 (udo (utc (tri p q)) + (d - udo (udc d))) (ta (tri p q)) (tb (tri p q)) = uTb0 d p q
  all_goals (have h := h.2; congr 1 <;> tauto)
lemma uTc_c (p q u s : ℕ) : uTc p q u s = uTc0 p q u s := by
  unfold uTc; refine ite_eq_right_iff.2 fun h => ?_; unfold uTcT; rw [if_pos h.1]
  --> h : (ups u < uqw (nx (utc (tri p q)) (ucl s)) ∧ ucl s ≤ nx (utc (tri p q)) (ucl s) + 9) ∧ ta (tri p q) = p ∧ tb (tri p q) = q ∧ upl (nx (utc (tri p q)) (ucl s)) (ups u) = u ∧ 0 = 0
  --> ⊢ uTc0 (ta (tri p q)) (tb (tri p q)) (upl (nx (utc (tri p q)) (ucl s)) (ups u)) s = uTc0 p q u s
  all_goals (have h := h.2; congr 1 <;> tauto)
def ufo (H : Facts) := H.2.2.2.2.2.2.2.2.2.2.2.2.2.2.2.2.1
def ufd (H : Facts) := H.2.2.2.2.2.2.2.2.2.2.2.2.2.2.2.2.2.1
def fun33 (H : Facts) := H.2.2.2.2.2.2.2.2.2.2.2.2.2.2.2.2.2.2.1
def fup (H : Facts) := H.2.2.2.2.2.2.2.2.2.2.2.2.2.2.2.2.2.2.2.1
lemma lGb_c (x y e f l : ℕ) : lGb x y e f l = lGb0 x y e f l := by
  unfold lGb; refine ite_eq_right_iff.2 fun h => ?_; unfold lGbT; rw [if_pos h.1]
  --> h : 0 = 0 ∧ ta (tri (x - 1) (y - 1)) + 1 = x ∧ tb (tri (x - 1) (y - 1)) + 1 = y ∧ ta (tri e f) = e ∧ tb (tri e f) = f ∧ 0 = 0
  --> ⊢ lGb0 (ta (tri (x - 1) (y - 1)) + 1) (tb (tri (x - 1) (y - 1)) + 1) (ta (tri e f)) (tb (tri e f)) l = lGb0 x y e f l
  all_goals (have h := h.2; congr 1 <;> tauto)
lemma lG_c (x y e f r k : ℕ) : lG x y e f r k = lG0 x y e f r k := by
  unfold lG; refine ite_eq_right_iff.2 fun h => ?_; unfold lGT; rw [if_pos h.1]
  --> h : (0 = 0 ∧ 2 * r + k ≤ ldg (ta (tri e f)) + ldg (tb (tri e f)) + if tri x y = 0 then 4 else if tb (tri x y) = 0 then 2 else 0) ∧ ta (tri x y) = x ∧ tb (tri x y) = y ∧ ta (tri e f) = e ∧ tb (tri e f) = f ∧ 0 = 0
  --> ⊢ lG0 (ta (tri x y)) (tb (tri x y)) (ta (tri e f)) (tb (tri e f)) r k = lG0 x y e f r k
  all_goals (have h := h.2; congr 1 <;> tauto)
lemma lH_c (x y e f r k : ℕ) : lH x y e f r k = lH0 x y e f r k := by
  unfold lH; refine ite_eq_right_iff.2 fun h => ?_; unfold lHT; rw [if_pos h.1]
  --> h : (0 = 0 ∧ 2 * r + k ≤ ldg (ta (tri e f)) + ldg (tb (tri e f)) + if tri x y = 0 then 4 else if tb (tri x y) = 0 then 2 else 0) ∧ ta (tri x y) = x ∧ tb (tri x y) = y ∧ ta (tri e f) = e ∧ tb (tri e f) = f ∧ 0 = 0
  --> ⊢ lH0 (ta (tri x y)) (tb (tri x y)) (ta (tri e f)) (tb (tri e f)) r k = lH0 x y e f r k
  all_goals (have h := h.2; congr 1 <;> tauto)
lemma lGr_c (x y u v : ℕ) : lGr x y u v = lGr0 x y u v := by
  unfold lGr; refine ite_eq_right_iff.2 fun h => ?_; unfold lGrT; rw [if_pos h.1]
  --> h : lps v < lpw (lpc u) ∧ lpl (lpc u) (lps v) = v ∧ 0 = 0
  --> ⊢ lGr0 x y u (lpl (lpc u) (lps v)) = lGr0 x y u v
  all_goals (have h := h.2; congr 1 <;> tauto)
lemma lGt_c (x y u v : ℕ) : lGt x y u v = lGt0 x y u v := by
  unfold lGt; refine ite_eq_right_iff.2 fun h => ?_; unfold lGtT; rw [if_pos h.1]
  --> h : lps v < lpw (lpc u) ∧ lpl (lpc u) (lps v) = v ∧ 0 = 0
  --> ⊢ lGt0 x y u (lpl (lpc u) (lps v)) = lGt0 x y u v
  all_goals (have h := h.2; congr 1 <;> tauto)
lemma lB_c (x y u q : ℕ) : lB x y u q = lB0 x y u q := by
  unfold lB; refine ite_eq_right_iff.2 fun h => ?_; unfold lBT; rw [if_pos h.1]
  --> h : (lps u < lpw (lcl q) ∧ (y = 0 ∨ y = lty q)) ∧ lpl (lcl q) (lps u) = u ∧ 0 = 0
  --> ⊢ lB0 x y (lpl (lcl q) (lps u)) q = lB0 x y u q
  all_goals (have h := h.2; congr 1 <;> tauto)
def lfp (H : Facts) := H.2.2.2.2.2.2.2.2.2.2.2.2.2.2.2.2.2.2.2.2.1
def fno (H : Facts) := H.2.2.2.2.2.2.2.2.2.2.2.2.2.2.2.2.2.2.2.2.2.1
def fpz (H : Facts) := H.2.2.2.2.2.2.2.2.2.2.2.2.2.2.2.2.2.2.2.2.2.2.1
def fpt (H : Facts) := H.2.2.2.2.2.2.2.2.2.2.2.2.2.2.2.2.2.2.2.2.2.2.2.1
def fpa (H : Facts) := H.2.2.2.2.2.2.2.2.2.2.2.2.2.2.2.2.2.2.2.2.2.2.2.2.1
def fS (H : Facts) := H.2.2.2.2.2.2.2.2.2.2.2.2.2.2.2.2.2.2.2.2.2.2.2.2.2.1
def fc1 (H : Facts) := H.2.2.2.2.2.2.2.2.2.2.2.2.2.2.2.2.2.2.2.2.2.2.2.2.2.2.1
def fc2 (H : Facts) := H.2.2.2.2.2.2.2.2.2.2.2.2.2.2.2.2.2.2.2.2.2.2.2.2.2.2.2.1
def fres (H : Facts) := H.2.2.2.2.2.2.2.2.2.2.2.2.2.2.2.2.2.2.2.2.2.2.2.2.2.2.2.2.1
def fmu (H : Facts) := H.2.2.2.2.2.2.2.2.2.2.2.2.2.2.2.2.2.2.2.2.2.2.2.2.2.2.2.2.2.1
lemma lI_c (z e f n a : ℕ) : lI z e f n a = lI0 z e f n a := by
  unfold lI; refine ite_eq_right_iff.2 fun h => ?_; unfold lIT; /-> h : (n ≤ l2g e + l2g f ∧ f ≤ e) ∧ 0 = 0  ⊢ (if n ≤ l2g e + l2g f ∧ f ≤ e then lI0 z e f n a else 0) = lI0 z e f n a -/ rw [if_pos h.1]
lemma lII_c (z e f n m a : ℕ) : lII z e f n m a = lII0 z e f n m a := by
  unfold lII; refine ite_eq_right_iff.2 fun h => ?_; unfold lIIT; rw [if_pos h.1]
  --> h : (n ≤ l2g (ta (tri e f)) ∧ m ≤ l2g (tb (tri e f))) ∧ ta (tri e f) = e ∧ tb (tri e f) = f ∧ 0 = 0
  --> ⊢ lII0 z (ta (tri e f)) (tb (tri e f)) n m a = lII0 z e f n m a
  all_goals (have h := h.2; congr 1 <;> tauto)
lemma lJ_c (d e : ℕ) : lJ d e = lJ0 d e := by
  unfold lJ; refine ite_eq_right_iff.2 fun h => ?_; unfold lJT; rw [if_pos h.1]
  --> h : ldo (ldc d) + (e - ldo (ldc d)) ≤ d ∧ ldo (ldc d) + (e - ldo (ldc d)) = e ∧ 0 = 0
  --> ⊢ lJ0 d (ldo (ldc d) + (e - ldo (ldc d))) = lJ0 d e
  all_goals (have h := h.2; congr 1 <;> tauto)
lemma lTa_c (d u q : ℕ) : lTa d u q = lTa0 d u q := by
  unfold lTa; refine ite_eq_right_iff.2 fun h => ?_; unfold lTaT; rw [if_pos h.1]
  --> h : (d - ldo (ldc d) < ldw (nx (lpc u) (lcl q)) ∧ lcl q ≤ lpc u + 0) ∧ ldo (nx (lpc u) (lcl q)) + (d - ldo (ldc d)) = d ∧ 0 = 0
  --> ⊢ lTa0 (ldo (nx (lpc u) (lcl q)) + (d - ldo (ldc d))) u q = lTa0 d u q
  all_goals (have h := h.2; congr 1 <;> tauto)
lemma lTb_c (d p q : ℕ) : lTb d p q = lTb0 d p q := by
  unfold lTb; refine ite_eq_right_iff.2 fun h => ?_; unfold lTbT; rw [if_pos h.1]
  --> h : d - ldo (ldc d) < ldw (ltc (tri p q)) ∧ ldo (ltc (tri p q)) + (d - ldo (ldc d)) = d ∧ ta (tri p q) = p ∧ tb (tri p q) = q ∧ 0 = 0
  --> ⊢ lTb0 (ldo (ltc (tri p q)) + (d - ldo (ldc d))) (ta (tri p q)) (tb (tri p q)) = lTb0 d p q
  all_goals (have h := h.2; congr 1 <;> tauto)
lemma lTc_c (p q u s : ℕ) : lTc p q u s = lTc0 p q u s := by
  unfold lTc; refine ite_eq_right_iff.2 fun h => ?_; unfold lTcT; rw [if_pos h.1]
  --> h : (lps u < lqw (nx (ltc (tri p q)) (lcl s)) ∧ lcl s ≤ nx (ltc (tri p q)) (lcl s) + 0) ∧ ta (tri p q) = p ∧ tb (tri p q) = q ∧ lpl (nx (ltc (tri p q)) (lcl s)) (lps u) = u ∧ 0 = 0
  --> ⊢ lTc0 (ta (tri p q)) (tb (tri p q)) (lpl (nx (ltc (tri p q)) (lcl s)) (lps u)) s = lTc0 p q u s
  all_goals (have h := h.2; congr 1 <;> tauto)
def lfo (H : Facts) := H.2.2.2.2.2.2.2.2.2.2.2.2.2.2.2.2.2.2.2.2.2.2.2.2.2.2.2.2.2.2.1
def lfd (H : Facts) := H.2.2.2.2.2.2.2.2.2.2.2.2.2.2.2.2.2.2.2.2.2.2.2.2.2.2.2.2.2.2.2.1
def fK0 (H : Facts) := H.2.2.2.2.2.2.2.2.2.2.2.2.2.2.2.2.2.2.2.2.2.2.2.2.2.2.2.2.2.2.2.2.1
def fl (H : Facts) := H.2.2.2.2.2.2.2.2.2.2.2.2.2.2.2.2.2.2.2.2.2.2.2.2.2.2.2.2.2.2.2.2.2.1
def fw (H : Facts) := H.2.2.2.2.2.2.2.2.2.2.2.2.2.2.2.2.2.2.2.2.2.2.2.2.2.2.2.2.2.2.2.2.2.2.1
lemma bR_c (k s i j : ℕ) : bR k s i j = bR0 k s i j := …  -- left out, as it's much like another proof
lemma bKb_c (k s i j : ℕ) : bKb k s i j = bKb0 k s i j := …  -- left out, as it's much like another proof
def fs (H : Facts) := H.2.2.2.2.2.2.2.2.2.2.2.2.2.2.2.2.2.2.2.2.2.2.2.2.2.2.2.2.2.2.2.2.2.2.2.1
lemma bX_c (k s i j : ℕ) : bX k s i j = bX0 k s i j := …  -- left out, as it's much like another proof
lemma bF_c (k s i j : ℕ) : bF k s i j = bF0 k s i j := …  -- left out, as it's much like another proof
lemma bY_c (k s i j : ℕ) : bY k s i j = bY0 k s i j := …  -- left out, as it's much like another proof
def fbz (H : Facts) := H.2.2.2.2.2.2.2.2.2.2.2.2.2.2.2.2.2.2.2.2.2.2.2.2.2.2.2.2.2.2.2.2.2.2.2.2.1
end
section SF0
open MeasureTheory Finset Function
noncomputable section
open Numerics
lemma one0 : (1.0:ℝ) = 1 := by norm_num
lemma nm_e : nm = mm := rfl
lemma nI_e (s b c n) : nI s b c n = I1 s b c n := by
  refine congrArg (_ * ·) (sum_congr rfl fun j _ => ?_)
  --> j : ℕ;  x✝ : j ∈ range (n + 1)
  --> ⊢ (if j % 2 = 0 then nc n j * ((1 / (2 * s)) ^ (j / 2) * (b / s) ^ (n - j)) else 0) = ↑(n.choose j) * mm j * ((1 / (2 * s)) ^ (j / 2) * (b / s) ^ (n - j))
  split_ifs with h
  --> h : j % 2 = 0
  --> ⊢ nc n j * ((1 / (2 * s)) ^ (j / 2) * (b / s) ^ (n - j)) = ↑(n.choose j) * mm j * ((1 / (2 * s)) ^ (j / 2) * (b / s) ^ (n - j))
  · rfl
  --> h : ¬j % 2 = 0  ⊢ 0 = ↑(n.choose j) * mm j * ((1 / (2 * s)) ^ (j / 2) * (b / s) ^ (n - j))
  · simp only [mm, if_neg h, mul_zero, zero_mul]
lemma rk_f (n w t x) : rk n w t x = fr n w t (rr x) := by simp only [rk, fr, rr_sq]
lemma aT0 (l) : 0 ≤ aT l := abs_nonneg _
lemma mT0 (l) : 0 ≤ mT l := abs_nonneg _
lemma rT0 (l) : 0 ≤ rT l := abs_nonneg _
lemma majA (H : Facts) : Maj (rk aN aw aT) := ⟨rk_b _ _ _ aT0, fun x => by
  --> ⊢ (rr x)⁻¹ ≤ rk aN aw aT x + 1e-6 * (sq3 x)⁻¹
  rw [rk_f, ← rr_sq]; /-> ⊢ (rr x)⁻¹ ≤ fr aN aw aT (rr x) + 1e-6 * (rr x ^ 2)⁻¹ -/ exact kmaj (w := aw) (fun _ => abs_nonneg _) aT0 gA (fun _ => Real.exp_pos _) 20000 (fa0 H) (fa1 H) (fa2 H) (rr_nn x)⟩
lemma minM (H : Facts) (x) (h : rr x ≠ 0) : rk mN mw mT x ≤ (rr x)⁻¹ := by
  rw [rk_f]; /-> ⊢ fr mN mw mT (rr x) ≤ (rr x)⁻¹ -/ exact kmin (w := mw) (fun _ => abs_nonneg _) mT0 gM (fun _ => Real.exp_pos _) 16000 (by simpa [fr] using fm0 H) (fm1 H) (fm2 H) ((rr_nn x).lt_of_ne' h)
lemma minA (H : Facts) (x) (h : rr x ≠ 0) : rk aN aw aT x ≤ 1.001 * (rr x)⁻¹ + 0.004 := by
  have := kmin (n := bN) (w := bw) (t := bT) (fun _ => div_nonneg (abs_nonneg _) (by norm_num)) (fun _ => aT0 _) gM (fun _ => Real.exp_pos _) 16000 (by simpa [fr] using fb0 H) (fb1 H) (fb2 H) ((rr_nn x).lt_of_ne' h)
  --> this : fr bN bw bT (rr x) ≤ (rr x)⁻¹
  rw [rk_f, fr, show aN = bN + 1 from (Nat.sub_add_cancel (fa1 H).1).symm, sum_range_succ', (fa1 H).2.1]
  --> ⊢ ∑ k ∈ range bN, aw (k + 1) * Real.exp (-aT (k + 1) * rr x ^ 2) + aw 0 * Real.exp (-0 * rr x ^ 2) ≤ 1.001 * (rr x)⁻¹ + 4e-3
  simp only [fr, bw, bT, div_mul_eq_mul_div, ← sum_div] at this
  --> this : (∑ i ∈ range bN, aw (i + 1) * Real.exp (-aT (i + 1) * rr x ^ 2)) / 1.001 ≤ (rr x)⁻¹
  rw [div_le_iff₀ (by norm_num)] at this
  --> this : ∑ i ∈ range bN, aw (i + 1) * Real.exp (-aT (i + 1) * rr x ^ 2) ≤ (rr x)⁻¹ * 1.001
  simp only [neg_zero, zero_mul, Real.exp_zero]; /-> ⊢ ∑ k ∈ range bN, aw (k + 1) * Real.exp (-aT (k + 1) * rr x ^ 2) + aw 0 * 1 ≤ 1.001 * (rr x)⁻¹ + 4e-3 -/ linarith [fa3 H]
lemma lap_e (E i j k) : lap E i j k = ∑ t ∈ range 9, lcf E.s E.b i j k t • (pn E (ti 1 t i) (tj 1 t j) (tk 1 t k)).1 := by
  have e (n : ℕ) (F : ℕ → DS X) : ((n:ℝ) * (n-1:ℕ)) • F (n-1-1) = ((n:ℝ) * (n-1:ℕ)) • F (dn n) := by
    rcases n with _|_|n <;> simp [dn]
  simp only [lap, d2]; rw [e i fun n => (pn E n j k).1, e j fun n => (pn E i n k).1]
  simp only [sum_range_succ, sum_range_zero, lcf, ti, tj, tk, Nat.sub_sub]; norm_num only [if_true, if_false, ne_eq, not_true]; push_cast; module
lemma ti_p (o t i) : ti o t i % 2 = i % 2 := by unfold ti dn; /-> ⊢ (if o ≠ 1 then i else if t = 0 then if i < 2 then i else i - 2 else if t = 1 then i + 2 else i) % 2 = i % 2 -/ split_ifs <;> omega
lemma tj_p (o t i) : tj o t i % 2 = i % 2 := by unfold tj dn; /-> ⊢ (if o ≠ 1 then i else if t = 2 then if i < 2 then i else i - 2 else if t = 3 then i + 2 else i) % 2 = i % 2 -/ split_ifs <;> omega
lemma Par.sum {c n} (w : ℕ → ℝ) {f : ℕ → DS X} (h : ∀ a < n, Par c (f a).1) : Par c (∑ a ∈ range n, w a • f a : DS X).1 := fun x => by
  --> ⊢ ↑(∑ a ∈ range n, w a • f a) (rf 0 x) = (-1) ^ c * ↑(∑ a ∈ range n, w a • f a) x ∧ ↑(∑ a ∈ range n, w a • f a) (rf 1 x) = (-1) ^ (c / 2) * ↑(∑ a ∈ range n, w a • f a) x
  simp only [Submodule.coe_sum, Finset.sum_apply, Submodule.coe_smul, Pi.smul_apply, smul_eq_mul, mul_sum]
  --> ⊢ ∑ x_1 ∈ range n, w x_1 * ↑(f x_1) (rf 0 x) = ∑ i ∈ range n, (-1) ^ c * (w i * ↑(f i) x) ∧ ∑ x_1 ∈ range n, w x_1 * ↑(f x_1) (rf 1 x) = ∑ i ∈ range n, (-1) ^ (c / 2) * (w i * ↑(f i) x)
  constructor <;> refine sum_congr rfl fun a m => ?_ <;> simp only [h a (mem_range.1 m) x] <;> ring
lemma ipl (n) (w : ℕ → ℝ) (f : ℕ → DS X) (g) : ip (∑ a ∈ range n, w a • f a) g = ∑ a ∈ range n, w a * ip (f a) g := by simp
lemma ipr (n) (w : ℕ → ℝ) (f : ℕ → DS X) (g) : ip g (∑ a ∈ range n, w a • f a) = ∑ a ∈ range n, w a * ip g (f a) := by simp
lemma PS.cg {n f g} (h : psd n f) (e : ∀ i < n, ∀ j < n, f i j = g i j) : PS n g := fun x => (h x).trans_eq (sum_congr rfl fun i a => sum_congr rfl fun j b => by rw [e i (mem_range.1 a) j (mem_range.1 b)])
lemma mxm {α} (f : ℕ → ℕ → α) (h : ∀ a b, f a b = f b a) (a b) : f (max a b) (min a b) = f a b := by
  rcases le_total a b with e | e <;> simp [e, h b a]
end

end SF0
section SFl
open MeasureTheory Finset Function
noncomputable section
open Numerics
def lEx (e : ℕ) : Ex := ⟨ls e, lb e, lc e, lt_max_of_lt_right (by norm_num)⟩
def lOr (p : ℕ) : Orb := ⟨lon p, loc p, fun a => lEx (lpe (lop p a)), fun a => lpi (lop p a), fun a => lpj (lop p a), fun a => lpk (lop p a)⟩
def lU (x : ℕ) := ks (lkn x) (lkw x) (lks x) (lkb x) (lkc x)
lemma lU0 (x) : lU 0 x = 1 := by simp [lU, ks, lkn, lkw, lks, lkb, lkc, gk]
lemma lUn (n) (h : n ≠ 0) (x) : lU n x = rk aN aw aT (x - if n = 2 then RB else 0) := by
  simp only [lU, ks, lkn, lkw, lks, lkb, lkc, gk, if_neg h, rk]; refine sum_congr rfl fun l _ => ?_
  --> l : ℕ;  x✝ : l ∈ range aN
  --> ⊢ aw l * Real.exp (-aT l * sq3 x + (2 * if n = 2 then aT l * 2.874 else 0) * x 2 - (if n = 2 then aT l * 2.874 else 0) * 2.874) = aw l * Real.exp (-aT l * sq3 (x - if n = 2 then RB else 0))
  congr 2; split_ifs <;> simp [sq3, Fin.sum_univ_three, RB]; /-> h✝ : n = 2  ⊢ -(aT l * (x 0 ^ 2 + x 1 ^ 2 + x 2 ^ 2)) + 2 * (aT l * 2.874) * x 2 - aT l * 2.874 * 2.874 = -(aT l * (x 0 ^ 2 + x 1 ^ 2 + (x 2 - 2.874) ^ 2)) -/ ring
lemma lUb (n) : Bd (lU n) := by
  by_cases h : n = 0
  --> h : n = 0
  · rw [h, funext lU0]; /-> ⊢ Bd fun x => 1 -/ exact Bd.const _
  --> h : ¬n = 0
  · rw [funext (lUn n h)]; /-> ⊢ Bd fun x => rk aN aw aT (x - if n = 2 then RB else 0) -/ exact (rk_b _ _ _ aT0).comp (measurable_sub_const _)
lemma lGb_q (x y e f l) : lGb0 x y e f l = lGq x y e f 0 0 l := by
  unfold lGb0; refine ite_eq_right_iff.2 fun h => ?_
  --> h : x = 0 ∧ y = 0 ∧ lce e = 1 ∧ lce f = 1  ⊢ √(Real.pi / (ls e + ls f)) ^ 3 = lGq x y e f 0 0 l
  obtain ⟨rfl, rfl, a, b⟩ : x = 0 ∧ y = 0 ∧ lce e = 1 ∧ lce f = 1 := by tauto
  --> ⊢ √(Real.pi / (ls e + ls f)) ^ 3 = lGq 0 0 e f 0 0 l
  have p : ls e + ls f ≠ 0 := (add_pos (lEx e).h (lEx f).h).ne'
  have z (R : ℝ) : (ls e * R + ls f * R) * (ls e * R + ls f * R) / (ls e + ls f) - (ls e * R * R + ls f * R * R) = 0 := by field_simp; /-> ⊢ R ^ 2 * (ls e + ls f) * (1 - 1) = 0 -/ ring
  simp [lGq, lkw, lks, lkb, lkc, lb, lc, a, b, z]
lemma lMo_e (x y e f i j k) : lMo x y e f i j k = Mom (fun z => lU x z * lU y z) ((lEx e).p (lEx f)) i j k := by
  rw [← mxm (fun e f => (lEx e).p (lEx f)) (fun _ _ => Ex.pc ..), ← mxm (fun x y z => lU x z * lU y z) (fun _ _ => funext fun _ => mul_comm ..)]
  --> ⊢ lMo x y e f i j k = Mom (fun z => lU (max x y) z * lU (min x y) z) ((lEx (max e f)).p (lEx (min e f))) i j k
  have p (x l) : 0 ≤ lks x l := by unfold lks; split_ifs; /-> h✝ : x = 0  ⊢ 0 ≤ 0 -/ exacts [le_rfl, aT0 _]
  have m (x y) : (fun z => lU x z * lU y z) = ks (lkn x * lkn y) (fun l => lkw x (l / lkn y) * lkw y (l % lkn y)) (fun l => lks x (l / lkn y) + lks y (l % lkn y)) (fun l => lkb x (l / lkn y) + lkb y (l % lkn y)) (fun l => lkc x (l / lkn y) + lkc y (l % lkn y)) := by
    funext z; unfold lU ks; rw [sum_mul_sum, ← sdm]; /-> z : X  ⊢ ∑ l ∈ range (lkn x * lkn y), lkw x (l / lkn y) * gk (lks x (l / lkn y)) (lkb x (l / lkn y)) (lkc x (l / lkn y)) z * (lkw y (l % lkn y) * gk (lks y (l % lkn y)) (lkb y (l % lkn y)) (lkc y (l % lkn y)) z) = ∑ l ∈ range (lkn x * lkn y), … l * gk (… l) (… l) ((fun l => …) l) z -/ exact sum_congr rfl fun _ _ => by rw [gk_m]; /-> x✝ : x✝¹ ∈ range (lkn x * lkn y)  ⊢ lkw x (x✝¹ / lkn y) * gk (lks x (x✝¹ / lkn y)) (lkb x (x✝¹ / lkn y)) (lkc x (x✝¹ / lkn y)) z * (lkw y (x✝¹ % lkn y) * gk (lks y (x✝¹ % lkn y)) (lkb y (x✝¹ % lkn y)) (lkc y (x✝¹ % lkn y)) z) = … x✝¹ * (gk (lks x (x✝¹ / lkn y)) (lkb x (x✝¹ / lkn y)) (lkc x (x✝¹ / lkn y)) z * gk (lks y (x✝¹ % lkn y)) (lkb y (x✝¹ % lkn y)) (lkc y (x✝¹ % lkn y)) z) -/ ring
  have g (g s b r k) : lGp g s b r k = g * (1/(2*s))^r * (b/s)^k := by unfold lGp; /-> ⊢ (if k = 0 then if r = 0 then g else g * (1 / (2 * s)) ^ r else g * (1 / (2 * s)) ^ r * (b / s) ^ k) = g * (1 / (2 * s)) ^ r * (b / s) ^ k -/ split_ifs <;> simp [*]
  rw [m, mom_e _ _ _ _ _ fun _ => add_nonneg (p ..) (p ..)]
  simp only [lMo, lH_c, lH0, lG_c, lG0, g, lGb_c, lGb_q]; rfl
def lpn (u : ℕ) := pn (lEx (lpe u)) (lpi u) (lpj u) (lpk u)
def lOp (o u : ℕ) : DS X := ∑ t ∈ range (nt o), llc o u t • Mu (lUb (o-1)) (pn (lEx (lpe u)) (ti o t (lpi u)) (tj o t (lpj u)) (tk o t (lpk u))).1
def lOt (y u : ℕ) : DS X := ∑ o ∈ range 4, lco y o • lOp o u
def lFn (y p : ℕ) : DS X := ∑ a ∈ range (lon p), loc p a • lOt y (lop p a)
lemma lGr_e (x y u v) : lGr x y u v = ip (lOp x u) (lOp y v) := by
  rw [lGr_c, lGr0, lOp, ipl]; simp only [lOp, ipr]
  refine sum_congr rfl fun a _ => congrArg _ (sum_congr rfl fun b _ => congrArg _ ?_)
  --> a : ℕ;  x✝¹ : a ∈ range (nt x);  b : ℕ;  x✝ : b ∈ range (nt y)
  --> ⊢ lMo (x - 1) (y - 1) (lpe u) (lpe v) (ti x a (lpi u) + ti y b (lpi v)) (tj x a (lpj u) + tj y b (lpj v)) (tk x a (lpk u) + tk y b (lpk v)) = (ip ((Mu ⋯) ↑(pn (lEx (lpe u)) (ti x a (lpi u)) (tj x a (lpj u)) (tk x a (lpk u))))) ((Mu ⋯) ↑(pn (lEx (lpe v)) (ti y b (lpi v)) (tj y b (lpj v)) (tk y b (lpk v))))
  rw [lMo_e, ip_eq, Mom]; congr 1; funext z; simp only [Mu_v, pn_v, ← pf_m]; /-> z : X  ⊢ lU (x - 1) z * lU (y - 1) z * (pf (lEx (lpe u)) (ti x a (lpi u)) (tj x a (lpj u)) (tk x a (lpk u)) z * pf (lEx (lpe v)) (ti y b (lpi v)) (tj y b (lpj v)) (tk y b (lpk v)) z) = lU (x - 1) z * pf (lEx (lpe u)) (ti x a (lpi u)) (tj x a (lpj u)) (tk x a (lpk u)) z * (lU (y - 1) z * pf (lEx (lpe v)) (ti y b (lpi v)) (tj y b (lpj v)) (tk y b (lpk v)) z) -/ ring
lemma lFn_p (H : Facts) (y p) (h : p < lNO) : Par (lcl p) (lFn y p).1 := Par.sum _ fun a ha => Par.sum _ fun o _ => Par.sum _ fun t _ x => by
  have f := lfp H p h a ha
  --> f : lpi (lop p a) % 2 = lcl p % 2 ∧ lpj (lop p a) % 2 = lcl p / 2 % 2  ⊢ (long)
  have u (n) : lU n (rf 0 x) = lU n x ∧ lU n (rf 1 x) = lU n x := by simp [lU, ks, gk, sq3, Fin.sum_univ_three, rf]
  simp only [Mu_v, pn_v, u, pf_p _ _ ((ti_p o t _).trans f.1) ((tj_p o t _).trans f.2) x]; constructor <;> ring
lemma lBB_e (H : Facts) (x y p q) (h : p < lNO) (k : q < lNO) : lBB x y p q = ip (lFn x p) (lFn y q) := by
  have a (u v) : lGt x y u v = ip (lOt x u) (lOt y v) := by rw [lGt_c, lGt0, lOt, ipl]; /-> ⊢ ∑ a ∈ range 4, lco x a * ∑ b ∈ range 4, lco y b * lGr a b u v = ∑ a ∈ range 4, lco x a * (ip (lOp a u)) (lOt y v) -/ simp only [lOt, ipr, lGr_e]
  unfold lBB; split_ifs with e
  --> e : lcl p % 4 = lcl q % 4
  --> ⊢ ∑ a ∈ range (lon p), loc p a * lB x y (lop p a) q = (ip (lFn x p)) (lFn y q)
  · rw [lFn, ipl]; /-> ⊢ … = ∑ a ∈ range (lon p), loc p a * (ip (lOt x (lop p a))) (lFn y q) -/ simp only [lFn, ipr, lB_c, lB0, a]
  --> e : ¬lcl p % 4 = lcl q % 4  ⊢ 0 = (ip (lFn x p)) (lFn y q)
  · exact ((lFn_p H x p h).z1 (lFn_p H y q k) e).symm
lemma lFn_i (y p) (u : NS) : ip (lFn y p) u.1 = lco y 0 * ip (lOr p).f.1 u.1 - lco y 1 * ∑ k, ip (Dk k (lOr p).f) (Dk k u) + lco y 2 * ip (Mu (lUb 1) (lOr p).f.1) u.1 + lco y 3 * ip (Mu (lUb 2) (lOr p).f.1) u.1 := by
  have z (f) : Mu (lUb 0) f = f := by ext x; /-> x : X  ⊢ ↑((Mu ⋯) f) x = ↑f x -/ simp [Mu_v, lU0]
  have a (o v) (h : o ≠ 1) : lOp o v = Mu (lUb (o-1)) (lpn v).1 := by simp [lOp, nt, llc, ti, tj, tk, h, lpn]
  have b (v) : ip (lOp 1 v) u.1 = -∑ k, ip (Dk k (lpn v)) (Dk k u) := by
    rw [lpn, lap_i, neg_neg, lap_e]; refine congrArg (ip · u.1) (sum_congr rfl fun t _ => ?_); /-> t : ℕ;  x✝ : t ∈ range 9  ⊢ llc 1 v t • (Mu ⋯) ↑(pn (lEx (lpe v)) (ti 1 t (lpi v)) (tj 1 t (lpj v)) (tk 1 t (lpk v))) = lcf (lEx (lpe v)).s (lEx (lpe v)).b (lpi v) (lpj v) (lpk v) t • ↑(pn (lEx (lpe v)) (ti 1 t (lpi v)) (tj 1 t (lpj v)) (tk 1 t (lpk v))) -/ exact congrArg _ (z _)
  have c : (lOr p).f = ∑ a ∈ range (lon p), loc p a • lpn (lop p a) := rfl
  have d (k) : Dk k (lOr p).f = ∑ a ∈ range (lon p), loc p a • Dk k (lpn (lop p a)) := by rw [c, map_sum]; /-> ⊢ ∑ x ∈ range (lon p), (Dk k) (loc p x • lpn (lop p x)) = ∑ a ∈ range (lon p), loc p a • (Dk k) (lpn (lop p a)) -/ simp only [LinearMap.map_smul]
  have e : (lOr p).f.1 = ∑ a ∈ range (lon p), loc p a • (lpn (lop p a)).1 := by simp [c]
  simp only [d, e, map_sum (Mu _), (Mu _).map_smul, lFn, lOt, ipl, Fin.sum_univ_three, ← sum_add_distrib]
  simp only [sum_range_succ, sum_range_zero, mul_sum, ← sum_sub_distrib, ← sum_add_distrib]; refine sum_congr rfl fun i _ => ?_
  --> i : ℕ;  x✝ : i ∈ range (lon p)  ⊢ (long)
  rw [b, a 0 _ (by decide), a 2 _ (by decide), a 3 _ (by decide), Fin.sum_univ_three]; erw [z]; simp only [Nat.reduceSub]; ring
lemma lFn0 (p) : lFn 0 p = (lOr p).f.1 := by
  have e (u) : lOt 0 u = lOp 0 u := by simp [lOt, lco, one0]
  ext x; /-> x : X  ⊢ ↑(lFn 0 p) x = ↑↑(lOr p).f x -/ simp [lFn, e, lOp, nt, llc, ti, tj, tk, Mu_v, lU0, Orb.v, lOr]
def lDp (d : ℕ) := pf ((lEx (ta (lde d))).p (lEx (tb (lde d)))) (ldi d) (ldj d) (ldk d)
lemma lJ_e (d e) : lJ d e = JJ (rk rN rW rT) (lDp d) (lDp e) := by
  rw [lDp, lDp, JJ_e _ _ _ rT0]
  simp only [lJ_c, lJ0, lII_c, lII0, lI_c, lI0, nI_e, lC2, l2s, l2b, l2c, zero_ne_one, if_true, if_false, one_mul]; rfl
lemma lV_e (H : Facts) (p q r s) (hp : p < lM) (hq : q < lM) (hr : r < lM) (hs : s < lM) : lV p q r s = JJ (rk rN rW rT) (den (lOr p) (lOr r)) (den (lOr q) (lOr s)) := by
  have A {f} (hf : Dec f) (p q) (hp : p < lM) (hq : q < lM) : ∑ a ∈ range (lon p), loc p a * ∑ b ∈ range (lon q), loc q b * JJ (rk rN rW rT) f (lDp (ldp (lop p a) (lop q b))) = JJ (rk rN rW rT) f (den (lOr p) (lOr q)) := by
    rw [JJ_d (rk_b _ _ _ rT0) hf]; refine sum_congr rfl fun a x => congrArg _ (sum_congr rfl fun b y => ?_)
    --> a : ℕ;  x : a ∈ range (lOr p).n;  b : ℕ;  y : b ∈ range (lOr q).n
    --> ⊢ … = (lOr q).c b * JJ (rk rN rW rT) f (pf (((lOr p).E a).p ((lOr q).E b)) ((lOr p).i a + (lOr q).i b) ((lOr p).j a + (lOr q).j b) ((lOr p).k a + (lOr q).k b))
    simp only [lDp, lfd H _ (lfo H p hp a (mem_range.1 x)) _ (lfo H q hq b (mem_range.1 y))]
    --> ⊢ loc q b * JJ (rk rN rW rT) f (pf ((lEx (max (lpe (lop p a)) (lpe (lop q b)))).p (lEx (min (lpe (lop p a)) (lpe (lop q b))))) (lpi (lop p a) + lpi (lop q b)) (lpj (lop p a) + lpj (lop q b)) (lpk (lop p a) + lpk (lop q b))) = …
    rw [mxm (fun e f => (lEx e).p (lEx f)) (fun _ _ => Ex.pc ..)]; /-> ⊢ loc q b * JJ (rk rN rW rT) f (pf ((lEx (lpe (lop p a))).p (lEx (lpe (lop q b)))) (lpi (lop p a) + lpi (lop q b)) (lpj (lop p a) + lpj (lop q b)) (lpk (lop p a) + lpk (lop q b))) = … -/ rfl
  have J (d e) : lJ (max d e) (min d e) = lJ d e := mxm _ (fun _ _ => by rw [lJ_e, lJ_e, JJ_s]) ..
  have B (d) : lTb d (max p r) (min p r) = JJ (rk rN rW rT) (den (lOr p) (lOr r)) (lDp d) := by
    simp only [lTb_c, lTb0, lTa_c, lTa0, J]; simp only [lJ_e]
    --> ⊢ ∑ x ∈ range (lon (max p r)), loc (max p r) x * ∑ x_1 ∈ range (lon (min p r)), loc (min p r) x_1 * JJ (rk rN rW rT) (lDp d) (lDp (ldp (lop (max p r) x) (lop (min p r) x_1))) = …
    rw [A (f := lDp d) (pf_d ..) _ _ (by omega) (by omega), JJ_s, mxm (fun p q => den (lOr p) (lOr q)) fun _ _ => den_c ..]
  simp only [lV, lTd, lTc_c, lTc0, B]
  --> ⊢ ∑ x ∈ range (lon (max q s)), loc (max q s) x * ∑ x_1 ∈ range (lon (min q s)), loc (min q s) x_1 * JJ (rk rN rW rT) (den (lOr p) (lOr r)) (lDp (ldp (lop (max q s) x) (lop (min q s) x_1))) = …
  rw [A (den_d ..) _ _ (by omega) (by omega), mxm (fun p q => den (lOr p) (lOr q)) fun _ _ => den_c ..]
end

end SFl
section SFu
open MeasureTheory Finset Function
noncomputable section
open Numerics
def uEx (e : ℕ) : Ex := ⟨us e, ub e, uc e, lt_max_of_lt_right (by norm_num)⟩
def uOr (p : ℕ) : Orb := ⟨uon p, uoc p, fun a => uEx (upe (uop p a)), fun a => upi (uop p a), fun a => upj (uop p a), fun a => upk (uop p a)⟩
def uU (x : ℕ) := ks (ukn x) (ukw x) (uks x) (ukb x) (ukc x)
lemma uU0 (x) : uU 0 x = 1 := by simp [uU, ks, ukn, ukw, uks, ukb, ukc, gk]
lemma uUn (n) (h : n ≠ 0) (x) : uU n x = rk mN mw mT (x - if n = 2 then RB else 0) := by
  simp only [uU, ks, ukn, ukw, uks, ukb, ukc, gk, if_neg h, rk]; refine sum_congr rfl fun l _ => ?_
  --> l : ℕ;  x✝ : l ∈ range mN
  --> ⊢ mw l * Real.exp (-mT l * sq3 x + (2 * if n = 2 then mT l * 2.874 else 0) * x 2 - (if n = 2 then mT l * 2.874 else 0) * 2.874) = mw l * Real.exp (-mT l * sq3 (x - if n = 2 then RB else 0))
  congr 2; split_ifs <;> simp [sq3, Fin.sum_univ_three, RB]; /-> h✝ : n = 2  ⊢ -(mT l * (x 0 ^ 2 + x 1 ^ 2 + x 2 ^ 2)) + 2 * (mT l * 2.874) * x 2 - mT l * 2.874 * 2.874 = -(mT l * (x 0 ^ 2 + x 1 ^ 2 + (x 2 - 2.874) ^ 2)) -/ ring
lemma uUb (n) : Bd (uU n) := by
  by_cases h : n = 0
  --> h : n = 0
  · rw [h, funext uU0]; exact Bd.const _
  --> h : ¬n = 0
  · rw [funext (uUn n h)]; /-> ⊢ Bd fun x => rk mN mw mT (x - if n = 2 then RB else 0) -/ exact (rk_b _ _ _ mT0).comp (measurable_sub_const _)
lemma uGb_q (x y e f l) : uGb0 x y e f l = uGq x y e f 0 0 l := by
  unfold uGb0; refine ite_eq_right_iff.2 fun h => ?_
  --> h : x = 0 ∧ y = 0 ∧ uce e = 1 ∧ uce f = 1  ⊢ √(Real.pi / (us e + us f)) ^ 3 = uGq x y e f 0 0 l
  obtain ⟨rfl, rfl, a, b⟩ : x = 0 ∧ y = 0 ∧ uce e = 1 ∧ uce f = 1 := by tauto
  --> ⊢ √(Real.pi / (us e + us f)) ^ 3 = uGq 0 0 e f 0 0 l
  have p : us e + us f ≠ 0 := (add_pos (uEx e).h (uEx f).h).ne'
  have z (R : ℝ) : (us e * R + us f * R) * (us e * R + us f * R) / (us e + us f) - (us e * R * R + us f * R * R) = 0 := by field_simp; /-> ⊢ R ^ 2 * (us e + us f) * (1 - 1) = 0 -/ ring
  simp [uGq, ukw, uks, ukb, ukc, ub, uc, a, b, z]
lemma uMo_e (x y e f i j k) : uMo x y e f i j k = Mom (fun z => uU x z * uU y z) ((uEx e).p (uEx f)) i j k := by
  rw [← mxm (fun e f => (uEx e).p (uEx f)) (fun _ _ => Ex.pc ..), ← mxm (fun x y z => uU x z * uU y z) (fun _ _ => funext fun _ => mul_comm ..)]
  --> ⊢ uMo x y e f i j k = Mom (fun z => uU (max x y) z * uU (min x y) z) ((uEx (max e f)).p (uEx (min e f))) i j k
  have p (x l) : 0 ≤ uks x l := by unfold uks; split_ifs; exacts [le_rfl, mT0 _]
  have m (x y) : (fun z => uU x z * uU y z) = ks (ukn x * ukn y) (fun l => ukw x (l / ukn y) * ukw y (l % ukn y)) (fun l => uks x (l / ukn y) + uks y (l % ukn y)) (fun l => ukb x (l / ukn y) + ukb y (l % ukn y)) (fun l => ukc x (l / ukn y) + ukc y (l % ukn y)) := by
    funext z; unfold uU ks; rw [sum_mul_sum, ← sdm]; /-> z : X  ⊢ ∑ l ∈ range (ukn x * ukn y), ukw x (l / ukn y) * gk (uks x (l / ukn y)) (ukb x (l / ukn y)) (ukc x (l / ukn y)) z * (ukw y (l % ukn y) * gk (uks y (l % ukn y)) (ukb y (l % ukn y)) (ukc y (l % ukn y)) z) = ∑ l ∈ range (ukn x * ukn y), … l * gk (… l) (… l) ((fun l => …) l) z -/ exact sum_congr rfl fun _ _ => by rw [gk_m]; /-> x✝ : x✝¹ ∈ range (ukn x * ukn y)  ⊢ ukw x (x✝¹ / ukn y) * gk (uks x (x✝¹ / ukn y)) (ukb x (x✝¹ / ukn y)) (ukc x (x✝¹ / ukn y)) z * (ukw y (x✝¹ % ukn y) * gk (uks y (x✝¹ % ukn y)) (ukb y (x✝¹ % ukn y)) (ukc y (x✝¹ % ukn y)) z) = … x✝¹ * (gk (uks x (x✝¹ / ukn y)) (ukb x (x✝¹ / ukn y)) (ukc x (x✝¹ / ukn y)) z * gk (uks y (x✝¹ % ukn y)) (ukb y (x✝¹ % ukn y)) (ukc y (x✝¹ % ukn y)) z) -/ ring
  have g (g s b r k) : uGp g s b r k = g * (1/(2*s))^r * (b/s)^k := by unfold uGp; split_ifs <;> simp [*]
  rw [m, mom_e _ _ _ _ _ fun _ => add_nonneg (p ..) (p ..)]
  simp only [uMo, uH_c, uH0, uG_c, uG0, g, uGb_c, uGb_q]; rfl
def upn (u : ℕ) := pn (uEx (upe u)) (upi u) (upj u) (upk u)
def uOp (o u : ℕ) : DS X := ∑ t ∈ range (nt o), ulc o u t • Mu (uUb (o-1)) (pn (uEx (upe u)) (ti o t (upi u)) (tj o t (upj u)) (tk o t (upk u))).1
def uOt (y u : ℕ) : DS X := ∑ o ∈ range 4, uco y o • uOp o u
def uFn (y p : ℕ) : DS X := ∑ a ∈ range (uon p), uoc p a • uOt y (uop p a)
lemma uGr_e (x y u v) : uGr x y u v = ip (uOp x u) (uOp y v) := by
  rw [uGr_c, uGr0, uOp, ipl]; simp only [uOp, ipr]
  refine sum_congr rfl fun a _ => congrArg _ (sum_congr rfl fun b _ => congrArg _ ?_)
  --> a : ℕ;  x✝¹ : a ∈ range (nt x);  b : ℕ;  x✝ : b ∈ range (nt y)
  --> ⊢ uMo (x - 1) (y - 1) (upe u) (upe v) (ti x a (upi u) + ti y b (upi v)) (tj x a (upj u) + tj y b (upj v)) (tk x a (upk u) + tk y b (upk v)) = (ip ((Mu ⋯) ↑(pn (uEx (upe u)) (ti x a (upi u)) (tj x a (upj u)) (tk x a (upk u))))) ((Mu ⋯) ↑(pn (uEx (upe v)) (ti y b (upi v)) (tj y b (upj v)) (tk y b (upk v))))
  rw [uMo_e, ip_eq, Mom]; congr 1; funext z; simp only [Mu_v, pn_v, ← pf_m]; /-> z : X  ⊢ uU (x - 1) z * uU (y - 1) z * (pf (uEx (upe u)) (ti x a (upi u)) (tj x a (upj u)) (tk x a (upk u)) z * pf (uEx (upe v)) (ti y b (upi v)) (tj y b (upj v)) (tk y b (upk v)) z) = uU (x - 1) z * pf (uEx (upe u)) (ti x a (upi u)) (tj x a (upj u)) (tk x a (upk u)) z * (uU (y - 1) z * pf (uEx (upe v)) (ti y b (upi v)) (tj y b (upj v)) (tk y b (upk v)) z) -/ ring
lemma uFn_p (H : Facts) (y p) (h : p < uNO) : Par (ucl p) (uFn y p).1 := Par.sum _ fun a ha => Par.sum _ fun o _ => Par.sum _ fun t _ x => by
  have f := ufp H p h a ha
  --> f : upi (uop p a) % 2 = ucl p % 2 ∧ upj (uop p a) % 2 = ucl p / 2 % 2  ⊢ (long)
  have u (n) : uU n (rf 0 x) = uU n x ∧ uU n (rf 1 x) = uU n x := by simp [uU, ks, gk, sq3, Fin.sum_univ_three, rf]
  simp only [Mu_v, pn_v, u, pf_p _ _ ((ti_p o t _).trans f.1) ((tj_p o t _).trans f.2) x]; constructor <;> ring
lemma uBB_e (H : Facts) (x y p q) (h : p < uNO) (k : q < uNO) : uBB x y p q = ip (uFn x p) (uFn y q) := by
  have a (u v) : uGt x y u v = ip (uOt x u) (uOt y v) := by rw [uGt_c, uGt0, uOt, ipl]; /-> ⊢ ∑ a ∈ range 4, uco x a * ∑ b ∈ range 4, uco y b * uGr a b u v = ∑ a ∈ range 4, uco x a * (ip (uOp a u)) (uOt y v) -/ simp only [uOt, ipr, uGr_e]
  unfold uBB; split_ifs with e
  --> e : ucl p % 4 = ucl q % 4
  --> ⊢ ∑ a ∈ range (uon p), uoc p a * uB x y (uop p a) q = (ip (uFn x p)) (uFn y q)
  · rw [uFn, ipl]; /-> ⊢ … = ∑ a ∈ range (uon p), uoc p a * (ip (uOt x (uop p a))) (uFn y q) -/ simp only [uFn, ipr, uB_c, uB0, a]
  --> e : ¬ucl p % 4 = ucl q % 4  ⊢ 0 = (ip (uFn x p)) (uFn y q)
  · exact ((uFn_p H x p h).z1 (uFn_p H y q k) e).symm
lemma uFn_i (y p) (u : NS) : ip (uFn y p) u.1 = uco y 0 * ip (uOr p).f.1 u.1 - uco y 1 * ∑ k, ip (Dk k (uOr p).f) (Dk k u) + uco y 2 * ip (Mu (uUb 1) (uOr p).f.1) u.1 + uco y 3 * ip (Mu (uUb 2) (uOr p).f.1) u.1 := by
  have z (f) : Mu (uUb 0) f = f := by ext x; simp [Mu_v, uU0]
  have a (o v) (h : o ≠ 1) : uOp o v = Mu (uUb (o-1)) (upn v).1 := by simp [uOp, nt, ulc, ti, tj, tk, h, upn]
  have b (v) : ip (uOp 1 v) u.1 = -∑ k, ip (Dk k (upn v)) (Dk k u) := by
    rw [upn, lap_i, neg_neg, lap_e]; refine congrArg (ip · u.1) (sum_congr rfl fun t _ => ?_); /-> t : ℕ;  x✝ : t ∈ range 9  ⊢ ulc 1 v t • (Mu ⋯) ↑(pn (uEx (upe v)) (ti 1 t (upi v)) (tj 1 t (upj v)) (tk 1 t (upk v))) = lcf (uEx (upe v)).s (uEx (upe v)).b (upi v) (upj v) (upk v) t • ↑(pn (uEx (upe v)) (ti 1 t (upi v)) (tj 1 t (upj v)) (tk 1 t (upk v))) -/ exact congrArg _ (z _)
  have c : (uOr p).f = ∑ a ∈ range (uon p), uoc p a • upn (uop p a) := rfl
  have d (k) : Dk k (uOr p).f = ∑ a ∈ range (uon p), uoc p a • Dk k (upn (uop p a)) := by rw [c, map_sum]; /-> ⊢ ∑ x ∈ range (uon p), (Dk k) (uoc p x • upn (uop p x)) = ∑ a ∈ range (uon p), uoc p a • (Dk k) (upn (uop p a)) -/ simp only [LinearMap.map_smul]
  have e : (uOr p).f.1 = ∑ a ∈ range (uon p), uoc p a • (upn (uop p a)).1 := by simp [c]
  simp only [d, e, map_sum (Mu _), (Mu _).map_smul, uFn, uOt, ipl, Fin.sum_univ_three, ← sum_add_distrib]
  simp only [sum_range_succ, sum_range_zero, mul_sum, ← sum_sub_distrib, ← sum_add_distrib]; refine sum_congr rfl fun i _ => ?_
  --> i : ℕ;  x✝ : i ∈ range (uon p)  ⊢ (long)
  rw [b, a 0 _ (by decide), a 2 _ (by decide), a 3 _ (by decide), Fin.sum_univ_three]; erw [z]; simp only [Nat.reduceSub]; ring
lemma uFn0 (p) : uFn 0 p = (uOr p).f.1 := by
  have e (u) : uOt 0 u = uOp 0 u := by simp [uOt, uco, one0]
  ext x; /-> x : X  ⊢ ↑(uFn 0 p) x = ↑↑(uOr p).f x -/ simp [uFn, e, uOp, nt, ulc, ti, tj, tk, Mu_v, uU0, Orb.v, uOr]
def uDp (d : ℕ) := pf ((uEx (ta (ude d))).p (uEx (tb (ude d)))) (udi d) (udj d) (udk d)
lemma uJ_e (d e) : uJ d e = JJ (rk aN aw aT) (uDp d) (uDp e) := by
  rw [uDp, uDp, JJ_e _ _ _ aT0]
  simp only [uJ_c, uJ0, uII_c, uII0, uI_c, uI0, nI_e, uC2, u2s, u2b, u2c, zero_ne_one, if_true, if_false, one_mul]; rfl
lemma uV_e (H : Facts) (p q r s) (hp : p < uM) (hq : q < uM) (hr : r < uM) (hs : s < uM) : uV p q r s = JJ (rk aN aw aT) (den (uOr p) (uOr r)) (den (uOr q) (uOr s)) := by
  have A {f} (hf : Dec f) (p q) (hp : p < uM) (hq : q < uM) : ∑ a ∈ range (uon p), uoc p a * ∑ b ∈ range (uon q), uoc q b * JJ (rk aN aw aT) f (uDp (udp (uop p a) (uop q b))) = JJ (rk aN aw aT) f (den (uOr p) (uOr q)) := by
    rw [JJ_d (rk_b _ _ _ aT0) hf]; refine sum_congr rfl fun a x => congrArg _ (sum_congr rfl fun b y => ?_)
    --> a : ℕ;  x : a ∈ range (uOr p).n;  b : ℕ;  y : b ∈ range (uOr q).n
    --> ⊢ … = (uOr q).c b * JJ (rk aN aw aT) f (pf (((uOr p).E a).p ((uOr q).E b)) ((uOr p).i a + (uOr q).i b) ((uOr p).j a + (uOr q).j b) ((uOr p).k a + (uOr q).k b))
    simp only [uDp, ufd H _ (ufo H p hp a (mem_range.1 x)) _ (ufo H q hq b (mem_range.1 y))]
    --> ⊢ uoc q b * JJ (rk aN aw aT) f (pf ((uEx (max (upe (uop p a)) (upe (uop q b)))).p (uEx (min (upe (uop p a)) (upe (uop q b))))) (upi (uop p a) + upi (uop q b)) (upj (uop p a) + upj (uop q b)) (upk (uop p a) + upk (uop q b))) = …
    rw [mxm (fun e f => (uEx e).p (uEx f)) (fun _ _ => Ex.pc ..)]; /-> ⊢ uoc q b * JJ (rk aN aw aT) f (pf ((uEx (upe (uop p a))).p (uEx (upe (uop q b)))) (upi (uop p a) + upi (uop q b)) (upj (uop p a) + upj (uop q b)) (upk (uop p a) + upk (uop q b))) = … -/ rfl
  have J (d e) : uJ (max d e) (min d e) = uJ d e := mxm _ (fun _ _ => by rw [uJ_e, uJ_e, JJ_s]) ..
  have B (d) : uTb d (max p r) (min p r) = JJ (rk aN aw aT) (den (uOr p) (uOr r)) (uDp d) := by
    simp only [uTb_c, uTb0, uTa_c, uTa0, J]; simp only [uJ_e]
    --> ⊢ ∑ x ∈ range (uon (max p r)), uoc (max p r) x * ∑ x_1 ∈ range (uon (min p r)), uoc (min p r) x_1 * JJ (rk aN aw aT) (uDp d) (uDp (udp (uop (max p r) x) (uop (min p r) x_1))) = …
    rw [A (f := uDp d) (pf_d ..) _ _ (by omega) (by omega), JJ_s, mxm (fun p q => den (uOr p) (uOr q)) fun _ _ => den_c ..]
  simp only [uV, uTd, uTc_c, uTc0, B]
  --> ⊢ ∑ x ∈ range (uon (max q s)), uoc (max q s) x * ∑ x_1 ∈ range (uon (min q s)), uoc (min q s) x_1 * JJ (rk aN aw aT) (den (uOr p) (uOr r)) (uDp (udp (uop (max q s) x) (uop (min q s) x_1))) = …
  rw [A (den_d ..) _ _ (by omega) (by omega), mxm (fun p q => den (uOr p) (uOr q)) fun _ _ => den_c ..]
end

end SFu
section SFL
open MeasureTheory Finset Function
noncomputable section
open Numerics
def ph (p : ℕ) : DS X := (lOr (p % lM)).f.1
lemma ph_e {p} (h : p < lM) : lFn (fy p) p = ph p := by simp only [fy, if_pos h, lFn0, ph, Nat.mod_eq_of_lt h]
lemma oFF_e (H : Facts) {p q} (h : p < lM) (k : q < lM) : oFF p q = ip (ph p) (ph q) := by
  have := (fno H).1; /-> this : lNO = lM + 121 + (lM + 121) -/ rw [oFF, lBB_e H _ _ _ _ (by omega) (by omega), ph_e h, ph_e k]
lemma oneB (H : Facts) (u : NS) : ∑ i ∈ range lM, ∑ j ∈ range lM, oK1 i j * (ip (ph i) u.1 * ip (ph j) u.1) ≤ ∫ x, d1 (1.12491 + 0.11509) u.1.1 x := by
  have no := (fno H).1
  --> no : lNO = lM + 121 + (lM + 121)
  have u1 : ∀ x, lU 1 x = rk aN aw aT (x - 0) := lUn 1 (by decide)
  have u2 : ∀ x, lU 2 x = rk aN aw aT (x - RB) := lUn 2 (by decide)
  have q1 (p u) : QF 0.355 (lUb 1) 7 (lOr p).f u = ip (lFn 1 p) u.1 := by rw [lFn_i, QF_v]; norm_num [lco]; /-> ⊢ 71 / 200 * (9 / 4 * (ip ↑(lOr p).f) ↑u + ∑ k, (ip ((Dk k) (lOr p).f)) ((Dk k) u)) = 639 / 800 * (ip ↑(lOr p).f) ↑u + 71 / 200 * ∑ k, (ip ((Dk k) (lOr p).f)) ((Dk k) u) -/ ring
  have q2 (p u) : QF 0.14496 (lUb 2) 2 (lOr p).f u = ip (lFn 2 p) u.1 := by rw [lFn_i, QF_v]; norm_num [lco]; /-> ⊢ 453 / 3125 * (9 / 4 * (ip ↑(lOr p).f) ↑u + ∑ k, (ip ((Dk k) (lOr p).f)) ((Dk k) u)) = 4077 / 12500 * (ip ↑(lOr p).f) ↑u + 453 / 3125 * ∑ k, (ip ((Dk k) (lOr p).f)) ((Dk k) u) -/ ring
  have a := hyd2 (majA H) (minA H) (lUb 1) 0 u1 6 91 (by decide +kernel) 0.355 7 (by norm_num) (by norm_num) (fun i => (lOr (lM+i)).f) (PS.cg (fc1 H) fun i _ j _ => by rw [q1, lBB_e H _ _ _ _ (by omega) (by omega), lFn0, one0])
  --> a : ∀ (u : ↥NS), -∑ i ∈ range 91, ((QF 0.355 ⋯ 7) (lOr (lM + i)).f) u ^ 2 ≤ ((QF 0.355 ⋯ 7) u) u
  have b := hyd2 (majA H) (minA H) (lUb 2) RB u2 4 30 (by decide +kernel) 0.14496 2 (by norm_num) (by norm_num) (fun i => (lOr (lM+91+i)).f) (PS.cg (fc2 H) fun i _ j _ => by rw [q2, lBB_e H _ _ _ _ (by omega) (by omega), lFn0, one0])
  --> b : ∀ (u : ↥NS), -∑ i ∈ range 30, ((QF 0.14496 ⋯ 2) (lOr (lM + 91 + i)).f) u ^ 2 ≤ ((QF 0.14496 ⋯ 2) u) u
  obtain ⟨q, hq⟩ : ∃ q : NS →ₗ[ℝ] NS →ₗ[ℝ] ℝ, ∀ f g, q f g = QF 0.355 (lUb 1) 7 f g + QF 0.14496 (lUb 2) 2 f g + 0.11509 * ip f.1 g.1 := ⟨QF 0.355 (lUb 1) 7 + QF 0.14496 (lUb 2) 2 + (0.11509:ℝ) • ip.compl₁₂ NS.subtype NS.subtype, fun _ _ => rfl⟩
  refine le_trans ?_ (q_le (majA H) (lUb 1) (lUb 2) u1 u2 _ u); rw [← hq]
  --> ⊢ ∑ i ∈ range lM, ∑ j ∈ range lM, oK1 i j * ((ip (ph i)) ↑u * (ip (ph j)) ↑u) ≤ (q u) u
  refine le_of_eq_of_le (sum_congr rfl fun i x => sum_congr rfl fun j y => by rw [ph_e (mem_range.1 x), ph_e (mem_range.1 y)])
    (resid q (fun f g => by rw [hq, hq, QF_s _ _ 7, QF_s _ _ 2, ip_s]) (fun i => lFn (fy i) i) (fun i => lFn 3 (lM+121+i)) (fun i => (lOr (lM+121+i)).f) (fun i u => ?_) lM 121 (d := 0.11509) (by norm_num) (fun u => ?_) oK oK1 (PS.cg (fres H) fun i hi j hj => ?_) u)
  --> i : ℕ  ⊢ (q (lOr (lM + 121 + i)).f) u = (ip (lFn 3 (lM + 121 + i))) ↑u
  · rw [hq, lFn_i, QF_v, QF_v]; norm_num [lco]; ring
  --> ⊢ 0.11509 * (ip ↑u) ↑u - ∑ i ∈ range 121, (ip (lFn (fy (lM + i)) (lM + i))) ↑u ^ 2 ≤ (q u) u
  · have a := a u; have b := b u; simp only [q1, q2] at a b
    --> a : -∑ x ∈ range 91, (ip (lFn 1 (lM + x))) ↑u ^ 2 ≤ ((QF 0.355 ⋯ 7) u) u
    --> b : -∑ x ∈ range 30, (ip (lFn 2 (lM + 91 + x))) ↑u ^ 2 ≤ ((QF 0.14496 ⋯ 2) u) u
    have x : ∑ i ∈ range 121, ip (lFn (fy (lM+i)) (lM+i)) u.1 ^ 2 = ∑ i ∈ range 91, ip (lFn 1 (lM+i)) u.1 ^ 2 + ∑ i ∈ range 30, ip (lFn 2 (lM+91+i)) u.1 ^ 2 := by
      rw [sum_range_add _ 91 30]; /-> ⊢ ∑ x ∈ range 91, (ip (lFn (fy (lM + x)) (lM + x))) ↑u ^ 2 + ∑ x ∈ range 30, (ip (lFn (fy (lM + (91 + x))) (lM + (91 + x)))) ↑u ^ 2 = … -/ refine congrArg₂ _ (sum_congr rfl fun i h => ?_) (sum_congr rfl fun i h => ?_) <;> simp [fy, mem_range.1 h, add_assoc]
    rw [hq, x]; /-> ⊢ 0.11509 * (ip ↑u) ↑u - (∑ i ∈ range 91, (ip (lFn 1 (lM + i))) ↑u ^ 2 + ∑ i ∈ range 30, (ip (lFn 2 (lM + 91 + i))) ↑u ^ 2) ≤ ((QF 0.355 ⋯ 7) u) u + ((QF 0.14496 ⋯ 2) u) u + 0.11509 * (ip ↑u) ↑u -/ linarith
  --> i : ℕ;  hi : i < lM + 121;  j : ℕ;  hj : j < lM + 121  ⊢ (long)
  · have E := lBB_e H
    --> E : ∀ (x y p q : ℕ), p < lNO → q < lNO → lBB x y p q = (ip (lFn x p)) (lFn y q)  ⊢ (long)
    refine congrArg₂ (· - ·) (congrArg₂ (· - ·) (congrArg₂ (· - ·) (congrArg₂ (· + 2 * ·) ?_ (sum_congr rfl fun k hk => ?_)) (sum_congr rfl fun k hk => ?_)) (congrArg (· / (0.11509:ℝ)) (congrArg₂ (· + ·) (congrArg₂ (· - 2 * ·) ?_ (sum_congr rfl fun k hk => ?_)) (sum_congr rfl fun k hk => congrArg (oK i k * ·) (sum_congr rfl fun l hl => ?_))))) rfl
    --> ⊢ lBB 3 0 (lM + 121 + i) (lM + 121 + j) = (ip (lFn 3 (lM + 121 + i))) ↑(lOr (lM + 121 + j)).f
    all_goals (try rw [mem_range] at hk); (try rw [mem_range] at hl); simp (disch := omega) only [oFY, oFQ, oFF, E, lFn0, one0]
lemma twoB (H : Facts) : ∃ W : X → ℝ, Bd W ∧ (∀ x, rr x ≠ 0 → W x ≤ (rr x)⁻¹ + 0.00008) ∧ ∀ u : DS (X × X), S4 lM (fun a b c d => Ksy bK a b c d / 4 * (ip (tp (ph a) (ph b)) u * ip (tp (ph c) (ph d)) u)) ≤ ∫ y, W (y.1 - y.2) * u.1 y ^ 2 := by
  have k (x) := krho (n := rN) (w := rW) (fr0 H) rT0 gR (fun _ => Real.exp_pos _) 180000 (fr1 H) (fr2 H) (fr3 H) (rr_nn x)
  --> k : ∀ (x : X), gR 0 ≤ fr rN rW rT (rr x) ∧ (rr x ≠ 0 → (fr rN rW rT (rr x))⁻¹ ≤ (rr x)⁻¹ + 8e-5)
  simp only [← rk_f] at k
  --> k : ∀ (x : X), gR 0 ≤ rk rN rW rT x ∧ (rr x ≠ 0 → (rk rN rW rT x)⁻¹ ≤ (rr x)⁻¹ + 8e-5)
  have g : 0 < gR 0 := Real.exp_pos _
  have p (x) := g.trans_le (k x).1
  --> p : ∀ (x : X), 0 < rk rN rW rT x
  have b := rk_b rN rW rT rT0
  --> b : Bd (rk rN rW rT)
  have w : Bd fun x => (rk rN rW rT x)⁻¹ := ⟨b.m.inv, (gR 0)⁻¹, fun x => by rw [abs_of_pos (inv_pos.2 (p x))]; /-> x : X  ⊢ (rk rN rW rT x)⁻¹ ≤ (gR 0)⁻¹ -/ exact inv_anti₀ g (k x).1⟩
  have P (a) : Par (lcl (a % lM)) (ph a).1 := (lOr _).par _ (lfp H _ (by have := Nat.mod_lt a (fno H).2; have := (fno H).1; /-> a : ℕ;  this✝ : a % lM < lM;  this : lNO = lM + 121 + (lM + 121)  ⊢ a % lM < lNO -/ omega))
  let V (a b c d) := JJ (rk rN rW rT) (fun x => (ph a).1 x * (ph c).1 x) fun x => (ph b).1 x * (ph d).1 x
  let R (k s i j) := 2 * (V (bp k i) (bq k i) (bp k j) (bq k j) + sgn2 s * V (bp k i) (bq k i) (bq k j) (bp k j)) + if i = j then 0.0000001 else 0
  refine ⟨_, w, fun x => (k x).2, baz b p w (JJ_s _ _ _) ph lM bc (fun _ _ => by unfold bc nx; omega) (fun _ _ => by simp only [bc, nx, add_comm]) V bK (fun _ _ _ _ => rfl)
    (fun a b c d h => ((P a).mul (P c)).z2 ((P b).mul (P d)) ?_ _ _ _) (fK0 H) bn bp bq bm (fl H) (fw H) R bKb (fun _ _ _ _ => rfl) (fun _ _ _ _ => bKb_c ..) fun k hk s hs => PS.cg (fbz H k hk s hs) fun i hi j hj => ?_⟩
  --> a b c d : ℕ;  h : bc a b ≠ bc c d
  --> ⊢ xr (lcl (a % lM)) (lcl (c % lM)) % 4 ≠ xr (lcl (b % lM)) (lcl (d % lM)) % 4
  · have m (a b) : xr a b = xr (a%4) (b%4) := by
      have e (a : ℕ) : a%4%2 = a%2 ∧ a%4/2%2 = a/2%2 := by omega
      unfold xr; /-> ⊢ (a + b) % 2 + 2 * ((a / 2 + b / 2) % 2) = (a % 4 + b % 4) % 2 + 2 * ((a % 4 / 2 + b % 4 / 2) % 2) -/ rw [Nat.add_mod (a%4), Nat.add_mod (a%4/2), (e a).1, (e a).2, (e b).1, (e b).2, ← Nat.add_mod, ← Nat.add_mod]
    have z : ∀ a < 4, ∀ b < 4, ∀ c < 4, ∀ d : Fin 4, xr a b ≠ xr c d → xr a c % 4 ≠ xr b d % 4 := by intro a _ b _; /-> h : bc a✝² b✝ ≠ bc c d;  a✝¹ : a < 4;  a✝ : b < 4 -/ interval_cases a <;> interval_cases b <;> decide
    rw [m, m (lcl (b % lM))]; /-> ⊢ xr (lcl (a % lM) % 4) (lcl (c % lM) % 4) % 4 ≠ xr (lcl (b % lM) % 4) (lcl (d % lM) % 4) % 4 -/ exact z _ (by omega) _ (by omega) _ (by omega) ⟨_, Nat.mod_lt _ (by decide)⟩ (by simp only [← m]; /-> ⊢ xr (lcl (a % lM)) (lcl (b % lM)) ≠ xr (lcl (c % lM)) (lcl (d % lM)) -/ exact h)
  --> k : ℕ;  hk : k < 4;  s : ℕ;  hs : s < 2;  i : ℕ;  hi : i < bn k;  j : ℕ;  hj : j < bn k
  --> ⊢ (bRR k s i j - bY k s (max i j) (min i j) - if i = j then 1e-12 else 0) = R k s i j - ∑ a ∈ range (bn k), R k s (min i j) a * ∑ l ∈ range (bn k), bKb k s a l * R k s (max i j) l - if i = j then 1e-12 else 0
  have v (a b c d) (ha : a < lM) (hb : b < lM) (hc : c < lM) (hd : d < lM) : lV a b c d = V a b c d := by
    rw [lV_e H a b c d ha hb hc hd]; simp only [V, ph, Nat.mod_eq_of_lt, ha, hb, hc, hd]; /-> ⊢ JJ (rk rN rW rT) (den (lOr a) (lOr c)) (den (lOr b) (lOr d)) = JJ (rk rN rW rT) (fun x => ↑↑(lOr a).f x * ↑↑(lOr c).f x) fun x => ↑↑(lOr b).f x * ↑↑(lOr d).f x -/ rfl
  have V1 (a b c d) : V a b c d = V b a d c := JJ_s ..
  have V2 (a b c d) : V a b c d = V c d a b := by simp only [V, mul_comm]
  have r (i j) (hi : i < bn k) (hj : j < bn k) : bRR k s i j = R k s i j := by
    rw [← mxm (R k s) (fun i j => by simp only [R]; rw [V2, V2 _ _ (bq _ j), V1 (bq _ j)]; simp only [eq_comm]), bRR, bR_c, bR0]
    --> ⊢ (2 * (lV (bp k (max i j)) (bq k (max i j)) (bp k (min i j)) (bq k (min i j)) + bs s * lV (bp k (max i j)) (bq k (max i j)) (bq k (min i j)) (bp k (min i j))) + if max i j = min i j then 1e-7 else 0) = R k s (max i j) (min i j)
    obtain ⟨a, b, _⟩ := fl H k hk (max i j) (by omega); obtain ⟨c, d, _⟩ := fl H k hk (min i j) (by omega)
    --> a : bp k (max i j) < lM;  b : bq k (max i j) < lM;  right✝¹ : bc (bp k (max i j)) (bq k (max i j)) = k
    --> c : bp k (min i j) < lM;  d : bq k (min i j) < lM;  right✝ : bc (bp k (min i j)) (bq k (min i j)) = k
    rw [v _ _ _ _ a b c d, v _ _ _ _ a b d c]; /-> ⊢ (2 * (V (bp k (max i j)) (bq k (max i j)) (bp k (min i j)) (bq k (min i j)) + bs s * V (bp k (max i j)) (bq k (max i j)) (bq k (min i j)) (bp k (min i j))) + …) = R k s (max i j) (min i j) -/ rfl
  rw [r i j hi hj, bY_c, bY0]; congr 2; refine sum_congr rfl fun a ha => ?_
  --> a : ℕ;  ha : a ∈ range (bn k)  ⊢ bF k s (min i j) a * bX k s (max i j) a = …
  rw [mem_range] at ha; rw [bF_c, bF0, r _ _ (by omega) ha, bX_c, bX0]; congr 1
  --> ha : a < bn k  ⊢ ∑ t ∈ range (sn k a), bKb k s a (sl k a t) * bRR k s (max i j) (sl k a t) = …
  obtain ⟨x, y⟩ := fs H k hk s hs a ha
  --> x : ∀ t < sn k a, sl k a t < bn k
  --> y : ∀ l < bn k, bKb k s a l = 0 ∨ (∑ t ∈ range (sn k a), if sl k a t = l then 1 else 0) = 1
  rw [← sum_fiberwise_of_maps_to' (t := range (bn k)) (g := sl k a) (fun t h => mem_range.2 (x t (mem_range.1 h))) fun l => bKb k s a l * bRR k s (max i j) l]
  --> ⊢ ∑ j_1 ∈ range (bn k), ∑ i_1 ∈ range (sn k a) with sl k a i_1 = j_1, bKb k s a j_1 * bRR k s (max i j) j_1 = …
  refine sum_congr rfl fun l hl => ?_; rw [mem_range] at hl
  --> l : ℕ;  hl : l < bn k
  --> ⊢ ∑ i_1 ∈ range (sn k a) with sl k a i_1 = l, bKb k s a l * bRR k s (max i j) l = bKb k s a l * R k s (max i j) l
  rcases y l hl with e | e
  --> e : bKb k s a l = 0
  · simp [e]
  --> e : (∑ t ∈ range (sn k a), if sl k a t = l then 1 else 0) = 1
  · rw [sum_const, card_filter, e, one_smul, r _ _ (by omega) hl]
lemma lower (H : Facts) (f : C8 → ℝ) (sm : ContDiff ℝ (⊤:ℕ∞) f) (cs : HasCompactSupport f) (pa : Pa f) (n : ∫ x, f x ^ 2 = 1) : -zZ 0 0 - 56 * mu - 9.92 - 0.00224 + 14/2.874 ≤ ∫ x, en f x := by
  have N := n1_cs sm cs
  --> N : N1 f
  let ψ : DS C8 := ⟨f, N.d⟩
  have h1 : ip ψ ψ = 1 := by simpa only [pow_two, ip_eq] using n
  obtain ⟨W, w1, w2, w3⟩ := twoB H
  --> W : X → ℝ;  w1 : Bd W;  w2 : ∀ (x : X), rr x ≠ 0 → W x ≤ (rr x)⁻¹ + 8e-5
  --> w3 : ∀ (u : ↥(DS (X × X))), (S4 lM fun a b c d => Ksy bK a b c d / 4 * ((ip (tp (ph a) (ph b))) u * (ip (tp (ph c) (ph d))) u)) ≤ ∫ (y : X × X), W (y.1 - y.2) * ↑u y ^ 2
  have a := lift1 ψ sm cs ph lM (majA H) h1 _ _ (oneB H)
  --> a : ∑ a ∈ range lM, ∑ b ∈ range lM, oK1 a b * ga ψ (ph a) (ph b) ≤ ∑ i, ((∫ (x : C8), en1 i (↑ψ) x) + (1.12491 + 0.11509))
  have b := lift2 ψ sm cs ph lM (majA H) h1 _ w1 _ w2 w3
  --> b : (S4 lM fun a b c d => Ksy bK a b c d / 4 * Ga ψ (ph a) (ph b) (ph c) (ph d)) ≤ ∑ i, ∑ j ∈ univ.erase i, ((∫ (x : C8), (rr (x i - x j))⁻¹ * ↑ψ x ^ 2) + 8e-5)
  rw [ksy_e] at b
  --> b : (S4 lM fun a b c d => bK a b c d * Ga ψ (ph a) (ph b) (ph c) (ph d)) ≤ …
  have z : Fac zZ := PS.fac (fpz H) fun i j => by simp only [zS, max_comm, min_comm]
  have t : Fac tZ := PS.fac (fpt H) fun i j => by simp only [tS, max_comm, min_comm]
  have A : Fac aZ := PS.fac (fpa H) fun i j => by simp only [aS, max_comm, min_comm]
  have S : PS lM fun p q => (if p = q then 1 else 0) - ip (ph p) (ph q) := PS.cg (fS H) fun i a j b => by rw [one0, oFF_e H a b]
  have c := sos ψ ph lM (S.fac fun i j => by rw [ip_s]; simp only [eq_comm]) h1 pa (z.comp fun o : Option (ℕ × ℕ) => o.elim 0 fun p => zi p.1 p.2) (t.comp fun p : ℕ × ℕ => zi p.1 p.2) A (fmu H).1
  replace c : -zZ 0 0 - 56 * mu ≤ ∑ a ∈ range lM, ∑ b ∈ range lM, oK1 a b * ga ψ (ph a) (ph b) + S4 lM (fun a b c d => bK a b c d * Ga ψ (ph a) (ph b) (ph c) (ph d)) / 2 := by
    refine c.trans_eq (congrArg₂ _ (sum_congr rfl fun q _ => sum_congr rfl fun s _ => ?_) ?_)
    --> q : ℕ;  x✝¹ : q ∈ range lM;  s : ℕ;  x✝ : s ∈ range lM
    --> ⊢ ((2 * zZ (none.elim 0 fun p => zi p.1 p.2) ((some (q, s)).elim 0 fun p => zi p.1 p.2) + 7 * aZ q s - if q = s then 14 * mu else 0) + ∑ p ∈ range lM, ∑ r ∈ range lM, (zZ ((some (p, q)).elim 0 fun p => zi p.1 p.2) ((some (r, s)).elim 0 fun p => zi p.1 p.2) + 3 * tZ (zi (p, q).1 (p, q).2) (zi (r, s).1 (r, s).2)) * (ip (ph p)) (ph r)) * ga ψ (ph q) (ph s) = oK1 q s * ga ψ (ph q) (ph s)
    · rw [oK1]; congr 2; /-> ⊢ … = ∑ p ∈ range lM, ∑ r ∈ range lM, (zZ (zi p q) (zi r s) + 3 * tZ (zi p q) (zi r s)) * oFF p r -/ exact sum_congr rfl fun p x => sum_congr rfl fun r y => by rw [oFF_e H (mem_range.1 x) (mem_range.1 y)]; /-> p : ℕ;  x : p ∈ range lM;  r : ℕ;  y : r ∈ range lM  ⊢ … = … * (ip (ph p)) (ph r) -/ rfl
    --> ⊢ ∑ a ∈ range lM, ∑ b ∈ range lM, ∑ c ∈ range lM, ∑ d ∈ range lM, KK (fun a b c d => zZ ((some (a, b)).elim 0 fun p => zi p.1 p.2) ((some (c, d)).elim 0 fun p => zi p.1 p.2)) (fun a b c d => tZ (zi (a, b).1 (a, b).2) (zi (c, d).1 (c, d).2)) aZ mu a b c d * Ga ψ (ph a) (ph b) (ph c) (ph d) = …
    · simp only [S4, sum_div]; iterate 4 refine sum_congr rfl fun _ _ => ?_
      --> x✝⁷ : ℕ;  x✝⁶ : x✝⁷ ∈ range lM;  x✝⁵ : ℕ;  x✝⁴ : x✝⁵ ∈ range lM;  x✝³ : ℕ;  x✝² : x✝³ ∈ range lM
      --> x✝¹ : ℕ;  x✝ : x✝¹ ∈ range lM
      --> ⊢ KK … (fun a b c d => tZ (zi a b) (zi c d)) aZ mu x✝⁷ x✝⁵ x✝³ x✝¹ * Ga ψ (ph x✝⁷) (ph x✝⁵) (ph x✝³) (ph x✝¹) = bK x✝⁷ x✝⁵ x✝³ x✝¹ * Ga ψ (ph x✝⁷) (ph x✝⁵) (ph x✝³) (ph x✝¹) / 2
      simp only [KK, bK, Option.elim]; /-> ⊢ (zZ (zi x✝³ x✝⁷) (zi x✝⁵ x✝¹) - tZ (zi x✝³ x✝⁷) (zi x✝⁵ x✝¹) - 2 * tZ (zi x✝¹ x✝⁷) (zi x✝⁵ x✝³) + if x✝⁵ = x✝¹ then (if x✝⁷ = x✝³ then mu else 0) - aZ x✝⁷ x✝³ else 0) * … = 2 * (zZ (zi x✝³ x✝⁷) (zi x✝⁵ x✝¹) - tZ (zi x✝³ x✝⁷) (zi x✝⁵ x✝¹) - 2 * tZ (zi x✝¹ x✝⁷) (zi x✝⁵ x✝³) + if x✝⁵ = x✝¹ then (if x✝⁷ = x✝³ then mu else 0) - aZ x✝⁷ x✝³ else 0) * … / 2 -/ ring
  rw [en_e (majA H) N, n]
  --> ⊢ … ≤ ((∑ i, ∫ (x : C8), en1 i f x) + 1 / 2 * ∑ i, ∑ j ∈ univ.erase i, ∫ (x : C8), (rr (x i - x j))⁻¹ * f x ^ 2) + 14 / 2.874 * 1
  simp only [sum_add_distrib, c7] at a b
  --> a : … ≤ (∑ x, ∫ (x_1 : C8), en1 x (↑ψ) x_1) + (∑ x, 1.12491 + ∑ x, 0.11509)
  --> b : … ≤ (∑ x, ∑ x_1 ∈ univ.erase x, ∫ (x_2 : C8), (rr (x_2 x - x_2 x_1))⁻¹ * ↑ψ x_2 ^ 2) + ∑ x, 7 * 8e-5
  simp only [sum_const, card_univ, Fintype.card_fin, nsmul_eq_mul, show ψ.1 = f from rfl] at a b; push_cast at a b; /-> a : … ≤ (∑ x, ∫ (x_1 : C8), en1 x f x_1) + (8 * 1.12491 + 8 * 0.11509);  b : … ≤ (∑ x, ∑ x_1 ∈ univ.erase x, ∫ (x_2 : C8), (rr (x_2 x - x_2 x_1))⁻¹ * f x_2 ^ 2) + 8 * (7 * 8e-5) -/ linarith
end

end SFL
section SFU
open MeasureTheory Finset Function
noncomputable section
open Numerics
def ang (f : ℕ) (x : X) := x 0 ^ (f%2) * x 1 ^ (f/2)
def pu (f a : ℕ) : DS X := (pn (uEx (a/2)) (f%2) (f/2) (a%2)).1
lemma uOr_e (p) : (uOr p).f.1 = ∑ a ∈ range 34, uoc p a • pu (p%3) a := by
  have e (a) : (3*a+p%3)/3 = a ∧ (3*a+p%3)%3 = p%3 := by omega
  simp only [Orb.f, uOr, uon, uop, upe, upi, upj, upk, e, pu, Submodule.coe_sum, Submodule.coe_smul]
lemma uPar (p) : Par (p%3) (uOr p).f.1.1 := by
  rw [uOr_e]; /-> ⊢ Par (p % 3) ↑(∑ a ∈ range 34, uoc p a • pu (p % 3) a) -/ exact Par.sum _ fun a _ => by rw [pu, pn_v]; /-> a : ℕ;  x✝ : a < 34  ⊢ Par (p % 3) (pf (uEx (a / 2)) (p % 3 % 2) (p % 3 / 2) (a % 2)) -/ exact pf_p _ _ (by omega) (by omega)
lemma uON (H : Facts) (p) (hp : p < 33) (q) (hq : q < 33) : ip (uOr p).f.1 (uOr q).f.1 = if p = q then 1 else 0 := by
  by_cases e : q%3 = p%3; swap
  --> e : ¬q % 3 = p % 3
  · rw [(uPar p).z1 (uPar q) (by omega), if_neg (by omega)]
  --> e : q % 3 = p % 3
  obtain ⟨f, hf⟩ : ∃ f, p%3 = f := ⟨_, rfl⟩
  have f3 : f < 3 := by omega
  have s (a b) : ip (pu f a) (pu f b) = uS (min f 1) a b := by
    simp only [ip_eq, pu, pn_v, pf_m, uS, nI_e]
    --> ⊢ ∫ (x : X), pf ((uEx (a / 2)).p (uEx (b / 2))) (f % 2 + f % 2) (f / 2 + f / 2) (a % 2 + b % 2) x = I1 (us (a / 2) + us (b / 2)) 0 0 (min f 1 + min f 1) * I1 (us (a / 2) + us (b / 2)) 0 0 0 * I1 (us (a / 2) + us (b / 2)) (ub (a / 2) + ub (b / 2)) (uc (a / 2) + uc (b / 2)) (a % 2 + b % 2)
    have h := ((uEx (a/2)).p (uEx (b/2))).h
    --> h : 0 < ((uEx (a / 2)).p (uEx (b / 2))).s
    refine (hi3 (g1_i h ..) (g1_i h ..) (g1_i h ..)).e.trans ?_
    --> ⊢ I1 ((uEx (a / 2)).p (uEx (b / 2))).s 0 0 (f % 2 + f % 2) * I1 ((uEx (a / 2)).p (uEx (b / 2))).s 0 0 (f / 2 + f / 2) * I1 ((uEx (a / 2)).p (uEx (b / 2))).s ((uEx (a / 2)).p (uEx (b / 2))).b ((uEx (a / 2)).p (uEx (b / 2))).c (a % 2 + b % 2) = …
    interval_cases f; rfl; rfl; /-> hf : p % 3 = 2;  f3 : 2 < 3  ⊢ I1 ((uEx (a / 2)).p (uEx (b / 2))).s 0 0 (2 % 2 + 2 % 2) * I1 ((uEx (a / 2)).p (uEx (b / 2))).s 0 0 (2 / 2 + 2 / 2) * … = I1 (us (a / 2) + us (b / 2)) 0 0 (min 2 1 + min 2 1) * I1 (us (a / 2) + us (b / 2)) 0 0 0 * … -/ exact congrArg₂ _ (mul_comm ..) rfl
  let g (k) := ∑ a ∈ range 34, ug (min f 1) k a • pu f a
  have S (k l) : ip (g k) (g l) = uSS (min f 1) k l := by simp only [g, bss, s, uSS]
  let F (k) := ∑ b ∈ range 11, uC (min f 1) k b • g b
  have o (p) (h : p%3 = f) : (uOr p).f.1 = F (p/3) := by
    simp only [uOr_e, uoc, h, F, g, sum_smul, smul_sum, smul_smul]; /-> ⊢ ∑ x ∈ range 34, ∑ i ∈ range 11, (uC (min f 1) (p / 3) i * ug (min f 1) i x) • pu f x = ∑ x ∈ range 11, ∑ x_1 ∈ range 34, (uC (min f 1) (p / 3) x * ug (min f 1) x x_1) • pu f x_1 -/ exact sum_comm
  clear_value g
  rw [o p hf, o q (e.trans hf), gso F g 11 (fun k hk => ?_) (fun k hk => by simp only [F, bss, S]; exact fgs H _ (by omega) k hk) _ (by omega) _ (by omega)]
  --> ⊢ (if p / 3 = q / 3 then 1 else 0) = if p = q then 1 else 0
  · exact if_congr (by omega) rfl rfl
  --> k : ℕ;  hk : k < 11
  --> ⊢ ∃ v, v = g k - ∑ j ∈ range k, (ip (g k)) (F j) • F j ∧ F k = (√((ip v) v))⁻¹ • v
  refine ⟨∑ a ∈ range 11, ((if k = a then 1 else 0) - ∑ j ∈ range k, ip (g k) (F j) * uC (min f 1) j a) • g a, ?_, ?_⟩
  --> ⊢ ∑ a ∈ range 11, ((if k = a then 1 else 0) - ∑ j ∈ range k, (ip (g k)) (F j) * uC (min f 1) j a) • g a = …
  · have ss (a b : ℝ) (v : DS X) : (a-b) • v = a • v - b • v := sub_smul a b v
    simp only [ss, sum_sub_distrib, sum_smul, mul_smul]; rw [sum_comm]; simp only [← smul_sum]; congr 1; /-> ⊢ ∑ x ∈ range 11, (if k = x then 1 else 0) • g x = g k -/ simp [hk]
  --> ⊢ F k = (√((ip (∑ a ∈ range 11, ((if k = a then 1 else 0) - ∑ j ∈ range k, (ip (g k)) (F j) * uC (min f 1) j a) • g a)) (∑ a ∈ range 11, ((if k = a then 1 else 0) - ∑ j ∈ range k, (ip (g k)) (F j) * uC (min f 1) j a) • g a)))⁻¹ • ∑ a ∈ range 11, ((if k = a then 1 else 0) - ∑ j ∈ range k, (ip (g k)) (F j) * uC (min f 1) j a) • g a
  · rw [bss, smul_sum]; refine sum_congr rfl fun b _ => ?_
    --> b : ℕ;  x✝ : b ∈ range 11
    --> ⊢ uC (min f 1) k b • g b = (√(∑ a ∈ range 11, ∑ b ∈ range 11, … * ((if k = b then 1 else 0) - ∑ j ∈ range k, (ip (g k)) (F j) * uC (min f 1) j b) * (ip (g a)) (g b)))⁻¹ • ((if k = b then 1 else 0) - ∑ j ∈ range k, (ip (g k)) (F j) * uC (min f 1) j b) • g b
    rw [smul_smul, uC]; simp only [F, ipr, S, one0, div_eq_inv_mul]
def rad (k f : ℕ) (x : X) := ∑ a ∈ range 34, (∑ b ∈ range 11, uC f k b * ug f b a) * (x 2 ^ (a%2) * gk (us (a/2)) (ub (a/2)) (uc (a/2)) x)
def uf (p : ℕ) := (uOr p).f.1.1
lemma uf_e (p x) : uf p x = ang (p%3) x * rad (p/3) (min (p%3) 1) x := by
  simp only [uf, uOr_e, Submodule.coe_sum, Finset.sum_apply, Submodule.coe_smul, Pi.smul_apply, smul_eq_mul, pu, pn_v, pf_e]
  --> ⊢ ∑ x_1 ∈ range 34, uoc p x_1 * (x 0 ^ (p % 3 % 2) * x 1 ^ (p % 3 / 2) * x 2 ^ (x_1 % 2) * gk (uEx (x_1 / 2)).s (uEx (x_1 / 2)).b (uEx (x_1 / 2)).c x) = …
  rw [rad, mul_sum]; /-> ⊢ … = ∑ i ∈ range 34, ang (p % 3) x * ((∑ b ∈ range 11, uC (min (p % 3) 1) (p / 3) b * ug (min (p % 3) 1) b i) * (x 2 ^ (i % 2) * gk (us (i / 2)) (ub (i / 2)) (uc (i / 2)) x)) -/ exact sum_congr rfl fun _ _ => by simp only [uoc, ang, uEx]; /-> x✝ : x✝¹ ∈ range 34  ⊢ (∑ b ∈ range 11, uC (min (p % 3) 1) (p / 3) b * ug (min (p % 3) 1) b x✝¹) * (… * x 2 ^ (x✝¹ % 2) * gk (us (x✝¹ / 2)) (ub (x✝¹ / 2)) (uc (x✝¹ / 2)) x) = x 0 ^ (p % 3 % 2) * x 1 ^ (p % 3 / 2) * ((∑ b ∈ range 11, uC (min (p % 3) 1) (p / 3) b * ug (min (p % 3) 1) b x✝¹) * (x 2 ^ (x✝¹ % 2) * gk (us (x✝¹ / 2)) (ub (x✝¹ / 2)) (uc (x✝¹ / 2)) x)) -/ ring
lemma rad_i {g} (h : Iso g) (k f x) : rad k f (g x) = rad k f x := by simp only [rad, gk, h.q, (h x x).1]
def gem (o : ℕ) (x y : X) := ∑ a ∈ range 9, ugg (o+a) * (uf (o+a) x * uf (o+a) y)
lemma gem_s (o x y) : gem o x y = gem o y x := by simp only [gem, mul_comm]
lemma gem_i {g} (h : Iso g) (o) (ho : o%3 = 0) (x y) : gem o (g x) (g y) = gem o x y := by
  have e (F : ℕ → ℝ) : ∑ a ∈ range 9, F a = ∑ i ∈ range 3, ∑ j ∈ range 3, F (3*i+j) := by simp [sum_range_succ, add_assoc]
  simp only [gem, e]; refine sum_congr rfl fun i _ => ?_
  --> i : ℕ;  x✝ : i ∈ range 3
  --> ⊢ ∑ j ∈ range 3, ugg (o + (3 * i + j)) * (uf (o + (3 * i + j)) (g x) * uf (o + (3 * i + j)) (g y)) = ∑ j ∈ range 3, ugg (o + (3 * i + j)) * (uf (o + (3 * i + j)) x * uf (o + (3 * i + j)) y)
  have d (j) (h : j < 3) : (o+(3*i+j))/3 = o/3+i ∧ (o+(3*i+j))%3 = j := by omega
  simp only [sum_range_succ, sum_range_zero, uf_e, ugg, rad_i h, d 0 (by decide), d 1 (by decide), d 2 (by decide)]
  norm_num [ang]; linear_combination ugc (o/3+i) 1 * rad (o/3+i) 1 x * rad (o/3+i) 1 y * (h x y).2
lemma trial (x : C8) : ∑ t ∈ range 729, uCC t * Pd (fun k => (uOr (uO t k)).f) x = gem 0 (x 0) (x 5) * gem 9 (x 1) (x 6) * gem 18 (x 2) (x 7) * (uf 27 (x 3) * uf 30 (x 4)) := by
  unfold gem; rw [sum_mul_sum, ← sdm, sum_mul_sum, ← sdm, sum_mul]; refine sum_congr rfl fun t h => ?_
  --> t : ℕ;  h : t ∈ range (9 * 9 * 9)
  --> ⊢ … = ugg (0 + t / 9 / 9) * (uf (0 + t / 9 / 9) (x 0) * uf (0 + t / 9 / 9) (x 5)) * (ugg (9 + t / 9 % 9) * (uf (9 + t / 9 % 9) (x 1) * uf (9 + t / 9 % 9) (x 6))) * (ugg (18 + t % 9) * (uf (18 + t % 9) (x 2) * uf (18 + t % 9) (x 7))) * (uf 27 (x 3) * uf 30 (x 4))
  have : t/9/9%9 = t/9/9 := by rw [mem_range] at h; /-> h : t < 9 * 9 * 9 -/ omega
  simp [uCC, Pd, Fin.prod_univ_eight, uO, uf, this]; ring
lemma upper (H : Facts) : ∃ f : C8 → ℝ, ContDiff ℝ (⊤:ℕ∞) f ∧ HasCompactSupport f ∧ Sy f ∧ ∫ x, en f x < (14/2.874 - 8 * uco 3 0) * ∫ x, f x ^ 2 := by
  have hv : Bd fun x => uco 3 0 + -7 * uU 1 x + -2 * uU 2 x := ((Bd.const _).add ((Bd.const _).mul (uUb 1))).add ((Bd.const _).mul (uUb 2))
  have hU := majA H
  --> hU : Maj (rk aN aw aT)
  obtain ⟨n1, n2⟩ := fun33 H
  --> n1 : uNO = 33;  n2 : uM = 33
  obtain ⟨N, sm, neg⟩ := An_e hv hU.1 (fun p => (uOr p).f) (fun p => by rw [funext (uOr p).v]; fun_prop) (uON H) uW (fun p hp q hq r hr s hs => by
      --> p : ℕ;  hp : p < 33;  q : ℕ;  hq : q < 33;  r : ℕ;  hr : r < 33;  s : ℕ;  hs : s < 33
      --> ⊢ WW hv (rk aN aw aT) (uOr p).f (uOr q).f (uOr r).f (uOr s).f = uW p q r s
      rw [WW, uW, uON H q hq s hs, one0]; refine congrArg₂ (fun a b : ℝ => a * _ / 7 + b / 2) ?_ ?_
      --> ⊢ hh hv (uOr p).f (uOr r).f = uh p r
      · have hm (f : DS X) : Mu hv f = uco 3 0 • f + (-7:ℝ) • Mu (uUb 1) f + (-2:ℝ) • Mu (uUb 2) f := by ext x; simp [Mu_v]; /-> x : X  ⊢ (uco 3 0 + -(7 * uU 1 x) + -(2 * uU 2 x)) * ↑f x = uco 3 0 * ↑f x + -(7 * (uU 1 x * ↑f x)) + -(2 * (uU 2 x * ↑f x)) -/ ring
        rw [uh, uBB_e H _ _ _ _ (by omega) (by omega), uFn0, uFn_i, hh, hm]; simp only [LinearMap.map_add₂, LinearMap.map_smul₂, smul_eq_mul]; norm_num [uco]; ring
      --> ⊢ (JJ (rk aN aw aT) (fun x => ↑↑(uOr p).f x * ↑↑(uOr r).f x) fun x => ↑↑(uOr q).f x * ↑↑(uOr s).f x) = if nx (ucl p) (ucl r) % 4 = nx (ucl q) (ucl s) % 4 then uV p q r s else 0
      · split_ifs with e
        --> e : nx (ucl p) (ucl r) % 4 = nx (ucl q) (ucl s) % 4  ⊢ … = uV p q r s
        · exact (uV_e H p q r s (by omega) (by omega) (by omega) (by omega)).symm
        --> e : ¬nx (ucl p) (ucl r) % 4 = nx (ucl q) (ucl s) % 4
        --> ⊢ (JJ (rk aN aw aT) (fun x => ↑↑(uOr p).f x * ↑↑(uOr r).f x) fun x => ↑↑(uOr q).f x * ↑↑(uOr s).f x) = 0
        · exact ((uPar p).mul (uPar r)).z2 ((uPar q).mul (uPar s)) e _ _ _)
    (range 729) uCC (fun t k => uO t k) (fun t k => by unfold uO; split_ifs <;> omega) (fun t u k l => by unfold uO; split_ifs <;> omega) (by
      --> ⊢ (∑ t ∈ range 729, ∑ u ∈ range 729, uCC t * uCC u * H2 uW (fun k => uO t ↑k) fun k => uO u ↑k) < 0
      refine lt_of_eq_of_lt (sum_congr rfl fun t _ => sum_congr rfl fun u _ => congrArg (uCC t * uCC u * ·) ?_) (fup H)
      --> t : ℕ;  x✝¹ : t ∈ range 729;  u : ℕ;  x✝ : u ∈ range 729
      --> ⊢ (H2 uW (fun k => uO t ↑k) fun k => uO u ↑k) = ∑ i ∈ range 8, ∑ j ∈ range 8, if i ≠ j ∧ (∑ k ∈ range 8, if k = i ∨ k = j ∨ uO t k = uO u k then 0 else 1) = 0 then uW (uO t i) (uO t j) (uO u i) (uO u j) - if i / 5 = j / 5 then uW (uO t i) (uO t j) (uO u j) (uO u i) else 0 else 0
      simp only [H2, sum_range]; refine sum_congr rfl fun i _ => sum_congr rfl fun j _ => if_congr ?_ rfl rfl
      --> i : Fin 8;  x✝¹ : i ∈ univ;  j : Fin 8;  x✝ : j ∈ univ
      --> ⊢ (i ≠ j ∧ ∀ (k : Fin 8), k = i ∨ k = j ∨ uO t ↑k = uO u ↑k) ↔ ↑i ≠ ↑j ∧ (∑ i_1, if ↑i_1 = ↑i ∨ ↑i_1 = ↑j ∨ uO t ↑i_1 = uO u ↑i_1 then 0 else 1) = 0
      simp only [sum_eq_zero_iff, mem_univ, true_implies, ite_eq_left_iff, one_ne_zero, imp_false, not_not, ne_eq, Fin.ext_iff]) _ rfl
  --> N : N1 (An fun x => ∑ t ∈ range 729, uCC t * Pd (fun k => (uOr (uO t ↑k)).f) x)
  --> sm : ContDiff ℝ (↑⊤) (An fun x => ∑ t ∈ range 729, uCC t * Pd (fun k => (uOr (uO t ↑k)).f) x)
  --> neg : ∫ (x : C8), bd (VV (fun x => uco 3 0 + -7 * uU 1 x + -2 * uU 2 x) (rk aN aw aT)) (An fun x => ∑ t ∈ range 729, uCC t * Pd (fun k => (uOr (uO t ↑k)).f) x) (An fun x => ∑ t ∈ range 729, uCC t * Pd (fun k => (uOr (uO t ↑k)).f) x) x < 0
  obtain ⟨f, a, b, c, d⟩ := cutoff (VV_b hv hU.1) N sm (An_s (fun p j h x => by
      --> p j : Fin 8;  h : ↑j = ↑p + 5;  x : Fin 8 → X
      --> ⊢ ∑ t ∈ range 729, uCC t * Pd (fun k => (uOr (uO t ↑k)).f) (x ∘ ⇑(Equiv.swap p j)) = ∑ t ∈ range 729, uCC t * Pd (fun k => (uOr (uO t ↑k)).f) x
      simp only [trial]
      --> ⊢ gem 0 ((x ∘ ⇑(Equiv.swap p j)) 0) ((x ∘ ⇑(Equiv.swap p j)) 5) * gem 9 ((x ∘ ⇑(Equiv.swap p j)) 1) ((x ∘ ⇑(Equiv.swap p j)) 6) * gem 18 ((x ∘ ⇑(Equiv.swap p j)) 2) ((x ∘ ⇑(Equiv.swap p j)) 7) * (uf 27 ((x ∘ ⇑(Equiv.swap p j)) 3) * uf 30 ((x ∘ ⇑(Equiv.swap p j)) 4)) = gem 0 (x 0) (x 5) * gem 9 (x 1) (x 6) * gem 18 (x 2) (x 7) * (uf 27 (x 3) * uf 30 (x 4))
      obtain ⟨rfl, rfl⟩ | ⟨rfl, rfl⟩ | ⟨rfl, rfl⟩ : p = 0 ∧ j = 5 ∨ p = 1 ∧ j = 6 ∨ p = 2 ∧ j = 7 := by omega
      --> ⊢ gem 0 ((x ∘ ⇑(Equiv.swap 0 5)) 0) ((x ∘ ⇑(Equiv.swap 0 5)) 5) * gem 9 ((x ∘ ⇑(Equiv.swap 0 5)) 1) ((x ∘ ⇑(Equiv.swap 0 5)) 6) * gem 18 ((x ∘ ⇑(Equiv.swap 0 5)) 2) ((x ∘ ⇑(Equiv.swap 0 5)) 7) * (uf 27 ((x ∘ ⇑(Equiv.swap 0 5)) 3) * uf 30 ((x ∘ ⇑(Equiv.swap 0 5)) 4)) = …
      all_goals simp [Equiv.swap_apply_def, gem_s _ (x 5), gem_s _ (x 6), gem_s _ (x 7)])
    (fun g h x => by simp only [trial]; simp [gem_i h, uf_e, rad_i h, ang])) neg
  --> f : C8 → ℝ;  a : ContDiff ℝ (↑⊤) f;  b : HasCompactSupport f;  c : Sy f
  --> d : ∫ (x : C8), bd (VV (fun x => uco 3 0 + -7 * uU 1 x + -2 * uU 2 x) (rk aN aw aT)) f f x < 0
  refine ⟨f, a, b, c, sub_neg.1 ((en_le hv hU _ (fun x p q => ?_) (n1_cs a b)).trans_lt d)⟩
  --> x : X;  p : rr (x - 0) ≠ 0;  q : rr (x - RB) ≠ 0
  --> ⊢ -7 * (rr (x - 0))⁻¹ - 2 * (rr (x - RB))⁻¹ + (14 / 2.874 - (14 / 2.874 - 8 * uco 3 0)) / 8 ≤ uco 3 0 + -7 * uU 1 x + -2 * uU 2 x
  rw [uUn 1 (by decide), uUn 2 (by decide), if_neg (by decide), if_pos rfl]; /-> ⊢ … ≤ uco 3 0 + -7 * rk mN mw mT (x - 0) + -2 * rk mN mw mT (x - RB) -/ linarith [minM H _ p, minM H _ q]
end

end SFU
section SZ
theorem main : Facts → Claim (-57.60406) ∧ ¬Claim (-56.32428) := by
  intro H
  --> H : Facts
  refine finish (fun f a b c d => le_trans (fmu H).2 (lower H f a b c d)) ?_
  --> ⊢ ∃ f, ContDiff ℝ (↑⊤) f ∧ HasCompactSupport f ∧ Sy f ∧ ∫ (x : C8), en f x < -56.32428 * ∫ (x : C8), f x ^ 2
  have e : (14/2.874 - 8 * Numerics.uco 3 0 : ℝ) = -56.32428 := by norm_num [Numerics.uco]
  rw [← e]; /-> ⊢ ∃ f, ContDiff ℝ (↑⊤) f ∧ HasCompactSupport f ∧ Sy f ∧ ∫ (x : C8), en f x < (14 / 2.874 - 8 * Numerics.uco 3 0) * ∫ (x : C8), f x ^ 2 -/ exact upper H

end SZ
```
